# BNH₅⁺ with bosons: bounds proved in Lean

## Problem

I want rigorous lower and upper bounds on the lowest energy, in hartree, that the following system would have if its 16 electrons were spinless bosons of the same mass and charge: the ion BNH₅⁺ (SMILES B[NH3+]). The lowest energy is the infimum of the spectrum, whether or not the particles stay together. The nuclei are fixed. The Hamiltonian is the nonrelativistic Coulomb one for point charges, with no other interaction. Energies include the repulsion of the fixed nuclei. The Lean file below gives their positions in bohr, and the masses in electron masses.

## Result

The exact value is between -172.619 and -135.487. The bounds differ by 22% of the size of the lower one.

## The claim in Lean 4

```lean
import Mathlib

open MeasureTheory

abbrev Space := EuclideanSpace ℝ (Fin 3)

/-- `N` quantum particles: their masses, their potential energy, and a condition on their wave function. -/
structure Particles (N : ℕ) where
  mass : Fin N → ℝ
  potential : (Fin N → Space) → ℝ
  Allowed : ((Fin N → Space) → ℝ) → Prop

def Particles.IsState {N : ℕ} (S : Particles N) (ψ : (Fin N → Space) → ℝ) : Prop :=
  ContDiff ℝ (⊤ : ℕ∞) ψ ∧ HasCompactSupport ψ ∧ S.Allowed ψ ∧ ∫ x, ψ x ^ 2 = 1

noncomputable def kinetic {N : ℕ} (mass : Fin N → ℝ) (ψ : (Fin N → Space) → ℝ)
    (x : Fin N → Space) : ℝ :=
  ∑ i, ∑ k, fderiv ℝ ψ x (Pi.single i (EuclideanSpace.single k 1)) ^ 2 / (2 * mass i)

noncomputable def Particles.energy {N : ℕ} (S : Particles N) (ψ : (Fin N → Space) → ℝ) : ℝ :=
  ∫ x, (kinetic S.mass ψ x + S.potential x * ψ x ^ 2)

noncomputable def Particles.groundEnergy {N : ℕ} (S : Particles N) : ℝ :=
  sInf (S.energy '' {ψ | S.IsState ψ})

/-- The Pauli principle for electrons, of which the first `up` have spin up and the rest spin down. -/
def Pauli {N : ℕ} (up : ℕ) (ψ : (Fin N → Space) → ℝ) : Prop :=
  ∀ i j : Fin N, i ≠ j → (i.val < up ↔ j.val < up) → ∀ x, ψ (x ∘ Equiv.swap i j) = -ψ x

/-- The Coulomb energy of electrons at `x`, among nuclei given as (charge, position). -/
noncomputable def coulomb {N : ℕ} (nuclei : List (ℝ × Space)) (x : Fin N → Space) : ℝ :=
  ∑ i, ((∑ j ∈ Finset.Iio i, 1 / ‖x i - x j‖) - (nuclei.map fun n => n.1 / ‖x i - n.2‖).sum)

/-- The Coulomb repulsion of the nuclei, with each pair counted once. -/
noncomputable def nuclearRepulsion : List (ℝ × Space) → ℝ
  | [] => 0
  | n :: rest => (rest.map fun m => n.1 * m.1 / ‖n.2 - m.2‖).sum + nuclearRepulsion rest

/-- `N` electrons, `up` of them with spin up, among fixed nuclei. -/
noncomputable def molecule (N up : ℕ) (nuclei : List (ℝ × Space)) : Particles N where
  mass _ := 1
  potential x := coulomb nuclei x + nuclearRepulsion nuclei
  Allowed := Pauli up

/-- The same particles, with a further condition on their wave function. -/
def Particles.restrict {N : ℕ} (S : Particles N) (P : ((Fin N → Space) → ℝ) → Prop) : Particles N :=
  { S with Allowed := fun ψ => S.Allowed ψ ∧ P ψ }

/-- The same particles, with `V` added to their potential energy. -/
def Particles.perturb {N : ℕ} (S : Particles N) (V : (Fin N → Space) → ℝ) : Particles N :=
  { S with potential := fun x => S.potential x + V x }

/-- The energy levels, by the min-max principle. They are counted from 0, with multiplicity. -/
noncomputable def Particles.level {N : ℕ} (S : Particles N) (k : ℕ) : ℝ :=
  sInf {E | ∃ ψ : Fin (k + 1) → (Fin N → Space) → ℝ, ∀ c : Fin (k + 1) → ℝ, ∑ a, c a ^ 2 = 1 →
    S.IsState (∑ a, c a • ψ a) ∧ S.energy (∑ a, c a • ψ a) ≤ E}

noncomputable def mean {N : ℕ} (f ψ : (Fin N → Space) → ℝ) : ℝ :=
  ∫ x, f x * ψ x ^ 2

/-- The value of `A` in the ground state, or its least value if there are several: the lower limit of
`A ψ` as the energy of `ψ` tends to the lowest. -/
noncomputable def Particles.groundValue {N : ℕ} (S : Particles N) (A : ((Fin N → Space) → ℝ) → ℝ) : ℝ :=
  sSup {a | ∃ ε > 0, ∀ ψ, S.IsState ψ → S.energy ψ ≤ S.groundEnergy + ε → a ≤ A ψ}

/-- Moving point charges, among any fixed nuclei. Particles with the same label are identical and have
the same spin projection. They are bosons if that label is in `bosons`, and otherwise fermions. -/
noncomputable def moving (N : ℕ) (mass charge : Fin N → ℝ) (label : Fin N → ℕ) (bosons : List ℕ)
    (fixed : List (ℝ × Space)) : Particles N where
  mass := mass
  potential x := (∑ i, ((∑ j ∈ Finset.Iio i, charge i * charge j / ‖x i - x j‖) +
    (fixed.map fun n => charge i * n.1 / ‖x i - n.2‖).sum)) + nuclearRepulsion fixed
  Allowed ψ := ∀ i j, i ≠ j → label i = label j →
    ∀ x, ψ (x ∘ Equiv.swap i j) = if label i ∈ bosons then ψ x else -ψ x

noncomputable def nuclei : List (ℝ × Space) :=
  [(5, !₂[0.013, 0.005, -1.743]), (7, !₂[0.009, 0.017, 1.194]), (1, !₂[-0.008, -2.036, -2.667]),
   (1, !₂[-0.01, 2.006, -2.747]), (1, !₂[1.305, -1.243, 1.932]), (1, !₂[-1.726, -0.625, 1.832]),
   (1, !₂[0.311, 1.756, 2.01])]

noncomputable def particles : Particles 16 :=
  moving 16
    (mass := ![1, 1, 1, 1, 1, 1, 1, 1, 1, 1, 1, 1, 1, 1, 1, 1])
    (charge := ![-1, -1, -1, -1, -1, -1, -1, -1, -1, -1, -1, -1, -1, -1, -1, -1])
    (label := ![0, 0, 0, 0, 0, 0, 0, 0, 0, 0, 0, 0, 0, 0, 0, 0])
    (bosons := [0]) (fixed := nuclei)

noncomputable def quantity : ℝ :=
  particles.groundEnergy

def Claim (bound : ℝ) : Prop :=
  bound ≤ quantity
```

## Numerical facts

These assertions were checked in ball arithmetic. The proof assumes them, as the proposition `Facts` about exact real numbers, with their definitions in the namespace `Numerics`. A body of `...` stands for an array in the certificate.

```python
bits=64
def kt(c:Nat,k:Nat)->Real: ...
def kw(c:Nat,k:Nat)->Real: ...
def qb(c:Nat,k:Nat)->Real: ...
def qq(c:Nat,k:Nat)->Real: ...
def lv(l:Nat)->Real: ...
def hint(i:Nat,j:Nat,k:Nat)->Nat: ...
def ga(a:Nat)->Real: ...
def gC(a:Nat,k:Nat)->Real: ...
def gc(i:Nat,a:Nat)->Real: ...
@table(7)
def Z(c:Nat)->Real:
    return 5 if c==0 else 7 if c==1 else 1
@table(7)
def R0(c:Nat)->Real:
    return 0.013 if c==0 else 0.009 if c==1 else -0.008 if c==2 else -0.01 if c==3 else 1.305 if c==4 else -1.726 if c==5 else 0.311
@table(7)
def R1(c:Nat)->Real:
    return 0.005 if c==0 else 0.017 if c==1 else -2.036 if c==2 else 2.006 if c==3 else -1.243 if c==4 else -0.625 if c==5 else 1.756
@table(7)
def R2(c:Nat)->Real:
    return -1.743 if c==0 else 1.194 if c==1 else -2.667 if c==2 else -2.747 if c==3 else 1.932 if c==4 else 1.832 if c==5 else 2.01
def nm(x:Real,y:Real,z:Real)->Real:
    return x*x+y*y+z*z
def JJ(a:Real,s:Real)->Real:
    return erf(sqrt(s)/sqrt(a))/sqrt(s) if 0.000000000000123<s else 2/sqrt(pi*a)*boys(0,s/a)
assert all(0<ga(a) for a in range(64))
assert all(0<lv(a) for a in range(56))
assert all(0<qb(c,k) for c in range(7) for k in range(12))
assert all(0<=kt(c,k) and kt(c,k)<=17 for c in range(7) for k in range(24))
def dd(a:Nat,b:Nat)->Real:
    return nm(gC(a,0)-gC(b,0),gC(a,1)-gC(b,1),gC(a,2)-gC(b,2))
@table(64,64)
def ov(a:Nat,b:Nat)->Real:
    return exp(-dd(a,b)/(ga(a)+ga(b)))/sqrt(pi*(ga(a)+ga(b)))**3
@table(64,64)
def pw(a:Nat,b:Nat)->Real:
    return ga(a)*ga(b)/(ga(a)+ga(b))
@table(64,64,3)
def pc(a:Nat,b:Nat,k:Nat)->Real:
    return (ga(b)*gC(a,k)+ga(a)*gC(b,k))/(ga(a)+ga(b))
@table(16)
def nn(i:Nat)->Real:
    return sum(gc(i,a)*gc(i,b)*ov(a,b) for a in range(64) for b in range(64))
assert all(0<nn(i) for i in range(16))
def co(i:Nat,a:Nat)->Real:
    return gc(i,a)/sqrt(nn(i))
@table(16,64,64)
def de(i:Nat,a:Nat,b:Nat)->Real:
    return co(i,a)*co(i,b)*ov(a,b)
@table(64,64,64,64)
def eri(a:Nat,b:Nat,c:Nat,d:Nat)->Real:
    return JJ(pw(a,b)+pw(c,d),nm(pc(a,b,0)-pc(c,d,0),pc(a,b,1)-pc(c,d,1),pc(a,b,2)-pc(c,d,2)))
def ee(i:Nat,j:Nat)->Real:
    return sum(de(i,a,b)*sum(de(j,c,d)*eri(a,b,c,d) for c in range(64) for d in range(64)) for a in range(64) for b in range(64))
def en(i:Nat,c:Nat)->Real:
    return sum(de(i,a,b)*JJ(pw(a,b),nm(pc(a,b,0)-R0(c),pc(a,b,1)-R1(c),pc(a,b,2)-R2(c))) for a in range(64) for b in range(64))
def ek(i:Nat)->Real:
    return sum(de(i,a,b)*(3/(ga(a)+ga(b))-2*dd(a,b)/(ga(a)+ga(b))**2) for a in range(64) for b in range(64))
nuc=sum(Z(c)*Z(d)/sqrt(nm(R0(c)-R0(d),R1(c)-R1(d),R2(c)-R2(d))) for d in range(7) for c in range(d))
assert show(sum(ek(i) for i in range(16))+(sum(sum(ee(i,j) if j<i else 0 for j in range(16))-sum(Z(c)*en(i,c) for c in range(7)) for i in range(16))+nuc)) < -135.487 #UP
mu=-2.391
QQ=sum(qq(c,k)*qq(d,l)*JJ(qb(c,k)+qb(d,l),nm(R0(c)-R0(d),R1(c)-R1(d),R2(c)-R2(d))) for c in range(7) for k in range(12) for d in range(7) for l in range(12))
assert -172.619 <= show(16*mu-QQ/2+nuc)
def mm(w:Real,a:Real,b:Real)->Real:
    return min(w*a,w*b)
def AL(c:Nat,s:Real,a:Real,b:Real)->Real:
    return sum(mm(s*kw(c,k),max(kt(c,k)-a,0)**2,max(kt(c,k)-b,0)**2) for k in range(24))
def DL(c:Nat,a:Real,b:Real)->Real:
    return sum(mm(-kw(c,k),max(kt(c,k)-a,0),max(kt(c,k)-b,0)) for k in range(24))
def HL(c:Nat,l:Nat,a:Real,b:Real)->Real:
    return sum(mm(qq(c,k),JJ(lv(l)+qb(c,k),a**2),JJ(lv(l)+qb(c,k),b**2)) for k in range(12))
def A0(c:Nat)->Real:
    return sum(kw(c,k)*kt(c,k)**2 for k in range(24))-Z(c)
assert all(0<=A0(c) for c in range(7))
def CL(c:Nat,n:Real,a:Real,b:Real)->Real:
    return mm(n,1/a,1/b) if 0<a else A0(c)/b-sum(2*abs(kw(c,k))*kt(c,k) for k in range(24))
@table(7)
def far(c:Nat)->Real:
    return sum(mm(qq(c,k),1/17,0) for k in range(12))-Z(c)/17
def UL(c:Nat,l:Nat,a:Real,b:Real)->Real:
    u=AL(c,1,a,b)
    return HL(c,l,a,b)+DL(c,a,b)+CL(c,u-Z(c),a,b)-min(u,AL(c,-1,a,b))**2/2
def FL(c:Nat,l:Nat,a:Real,b:Real)->Real:
    return (far(c) if 17<=a else UL(c,l,a,b)) if l<56 else AL(c,1,a,b) if l==56 else AL(c,-1,a,b)
def bis(k:Nat,c:Nat,l:Nat,a:Real,b:Real)->Real:
    return FL(c,l,a,b) if k==0 else min(bis(k-1,c,l,a,(a+b)/2),bis(k-1,c,l,(a+b)/2,b))
def used(c:Nat,l:Nat,i:Nat)->Nat: ...
def dep(c:Nat,i:Nat)->Nat:
    return (9 if i<16 else 7 if i<256 else 5 if i<512 else 4 if i<1536 else 2 if i<3072 else 0) if c<2 else (6 if i<16 else 4 if i<256 else 3 if i<1536 else 2 if i<3072 else 0)
@table(58,7,20000)
def TB(l:Nat,c:Nat,i:Nat)->Real:
    return bis(used(c,l,i//64)*dep(c,i),c,l,real(i)/512,(real(i)+1)/512)
def scan(n:Nat,c:Nat,l:Nat,i:Nat)->Real:
    return TB(l,c,i) if n==0 else min(TB(l,c,i),scan(n-1,c,l,i+1))
def fl(k:Nat,n:Nat,x:Real)->Nat:
    return n if k==0 else fl(k-1,n+2**(k-1),x) if real(n+2**(k-1))<=x else fl(k-1,n,x)
def lev(x:Real,y:Real,z:Real)->Nat:
    return hint(fl(7,0,50.0000001+50*x/(1+abs(x))),fl(7,0,50.0000001+50*y/(1+abs(y))),fl(9,0,200.0000001+200*z/(2+abs(z))))%56
def pf(u:Real,v:Real,d:Real,h:Real)->Real:
    return (u-v)/2*(1/d if 1.5*h<d else 0)
def ef(u:Real,v:Real,d:Real,h:Real)->Real:
    return -(u+v)/2+abs((u-v)/2)*(h/sqrt(d*(d-h)) if 1.5*h<d else 1)
@table(56)
def se(l:Nat)->Real:
    return JJ(lv(l)+lv(l),0)/2
def cell(l:Nat,x:Real,y:Real,z:Real,h:Real)->Real:
    @table(7)
    def d(c:Nat)->Real:
        return sqrt(nm(x-R0(c),y-R1(c),z-R2(c)))
    @table(7)
    def i(c:Nat)->Nat:
        return fl(15,0,512*(d(c)-h))
    @table(7)
    def n(c:Nat)->Nat:
        return fl(15,0,512*(d(c)+h))-i(c)
    @table(7)
    def u(c:Nat)->Real:
        return scan(n(c),c,56,i(c))
    @table(7)
    def v(c:Nat)->Real:
        return scan(n(c),c,57,i(c))
    @table(7)
    def p(c:Nat)->Real:
        return pf(u(c),v(c),d(c),h)
    @table(7)
    def e(c:Nat)->Real:
        return ef(u(c),v(c),d(c),h)
    mx=sum(p(c)*(x-R0(c)) for c in range(7))
    my=sum(p(c)*(y-R1(c)) for c in range(7))
    mz=sum(p(c)*(z-R2(c)) for c in range(7))
    es=sum(e(c) for c in range(7))
    return sum(scan(n(c),c,l,i(c)) for c in range(7))-(nm(mx,my,mz)+sum(e(c)*(2*sqrt(nm(mx-p(c)*(x-R0(c)),my-p(c)*(y-R1(c)),mz-p(c)*(z-R2(c)))+0.0000000001)+(es-e(c)))-(p(c)*d(c))**2 for c in range(7)))/2-se(l) if sum(0 if d(c)+h<=64 else 1 for c in range(7))==0 else mu-1
def tree(k:Nat,x:Real,y:Real,z:Real,w:Real)->Nat:
    return 0 if mu<=cell(lev(x,y,z),x,y,z,1.7321*w) else 1 if k==0 else sum(tree(k-1,x+(real(a)-1/2)*w,y+(real(b)-1/2)*w,z+(real(c)-1/2)*w,w/2) for a in range(2) for b in range(2) for c in range(2))
assert mu<=sum(far(c) for c in range(7))-se(55)
assert all(tree(14,real(a)-19.5,real(b)-19.5,real(c)-19.5,1/2)==0 for c in range(40) for a in range(40) for b in range(40))
```

The certificate's arrays, by value or by size: used: 7 × 58 × 320; kt: 7 × 24; kw: 7 × 24; qb: 7 × 12; qq: 7 × 12; lv: 56; hint: 100 × 100 × 400; ga: 64; gC: 64 × 3; gc: 16 × 64.

The calls to `show` printed:

```text
[-135.4910877827176318571878 +/- 1.69e-14]
[-172.6183639303526647923448 +/- 7.03e-16]
```

## Proof

Comments that start with `-->` or `/->` are Lean's own output: what is new in the first goal and its hypotheses before the next tactic, apart from very long entries. In them, … is a subterm that hasn't changed since that goal or hypothesis was last shown.

```lean
noncomputable section
open MeasureTheory Real Filter Topology Numerics
section
variable {α β ι : Type*} [MeasurableSpace α] [MeasurableSpace β] {μ : Measure α} {ν : Measure β} {f g : α → ℝ} {a b : ℝ}
structure HI (μ : Measure α) (f : α → ℝ) (a : ℝ) : Prop where
  i : Integrable f μ
  e : ∫ x, f x ∂μ = a
lemma HI.cg (h : HI μ f a) (e : ∀ x, f x = g x) (k : a = b) : HI μ g b := by
  rwa [← funext e, ← k]
lemma HI.add (h : HI μ f a) (k : HI μ g b) : HI μ (fun x => f x+g x) (a+b) :=
  ⟨h.i.add k.i, by rw [integral_add h.i k.i,h.e,k.e]⟩
lemma HI.sub (h : HI μ f a) (k : HI μ g b) : HI μ (fun x => f x-g x) (a-b) :=
  ⟨h.i.sub k.i, by rw [integral_sub h.i k.i,h.e,k.e]⟩
lemma HI.mul (h : HI μ f a) (c : ℝ) : HI μ (fun x => c*f x) (c*a) :=
  ⟨h.i.const_mul c, by rw [integral_const_mul,h.e]⟩
lemma HI.sum (s : Finset ι) {f : ι → α → ℝ} {a : ι → ℝ} (h : ∀ i ∈ s, HI μ (f i) (a i)) : HI μ (fun x => ∑ i ∈ s, f i x) (∑ i ∈ s, a i) := …  -- left out, as it's much like another proof
lemma HI.le (h : HI μ f a) (k : HI μ g b) (e : ∀ᵐ x ∂μ, f x ≤ g x) : a ≤ b := by
  rw [← h.e,← k.e]; exact integral_mono_ae h.i k.i e
lemma HI.pos (h : HI μ f a) (e : ∀ᵐ x ∂μ, 0 ≤ f x) : 0 ≤ a := h.e ▸ integral_nonneg_of_ae e
lemma ton1 [SFinite μ] [SFinite ν] (F : α × β → ℝ) (m : Measurable F) (p : ∀ z, 0 ≤ F z)
    (h : ∀ᵐ x ∂μ, HI ν (fun y => F (x,y)) (f x)) (k : HI μ f a) : HI (μ.prod ν) F a := by
  have e : (fun x => ∫ y, F (x,y) ∂ν) =ᵐ[μ] f := h.mono fun _ h => h.e
  have i : Integrable F (μ.prod ν) := (integrable_prod_iff m.aestronglyMeasurable).2 ⟨h.mono fun _ h => h.i, by
    simp only [norm_of_nonneg (p _)]; exact k.i.congr e.symm⟩
  exact ⟨i, by rw [integral_prod _ i,integral_congr_ae e,k.e]⟩
lemma ton [SFinite μ] [SFinite ν] {g : β → ℝ} (F : α × β → ℝ) (m : Measurable F) (p : ∀ z, 0 ≤ F z)
    (k : HI μ f a) (h : ∀ᵐ x ∂μ, HI ν (fun y => F (x,y)) (f x)) (l : ∀ᵐ y ∂ν, HI μ (fun x => F (x,y)) (g y)) : HI ν g a := by
  have t := ton1 F m p h k
  --> t : HI (μ.prod ν) F a
  have e : (fun y => ∫ x, F (x,y) ∂μ) =ᵐ[ν] g := l.mono fun _ h => h.e
  exact ⟨t.i.integral_prod_right.congr e, by rw [← integral_congr_ae e,← integral_prod_symm _ t.i,t.e]⟩
end
def G (a r : ℝ) := exp (-r^2/a)/√(π*a)^3
lemma G0 (a r) : 0 ≤ G a r := by unfold G; positivity
section
variable {a b r : ℝ}
lemma Gi (h : 0<a) (A : Space) : HI volume (fun x => G a ‖x-A‖) 1 := by
  have : ∫ x, G a ‖x-A‖ = 1 := by
    rw [integral_sub_right_eq_self (fun x : Space => G a ‖x‖)]
    --> ⊢ ∫ (x : Space), G a ‖x‖ ∂volume = 1
    simp only [G, show ∀ r : ℝ, -r/a = -a⁻¹*r from fun r => by ring]
    --> ⊢ ∫ (x : Space), rexp (-a⁻¹ * ‖x‖ ^ 2) / √(π * a) ^ 3 ∂volume = 1
    rw [integral_div,GaussianFourier.integral_rexp_neg_mul_sq_norm (inv_pos.2 h),div_eq_one_iff_eq (by positivity),sqrt_eq_rpow,← rpow_natCast,← rpow_mul (by positivity)]
    --> ⊢ (π / a⁻¹) ^ (↑(Module.finrank ℝ Space) / 2) = (π * a) ^ (1 / 2 * ↑3)
    norm_num
  exact ⟨integrable_of_integral_eq_one this,this⟩
lemma n2 (x : Space) : ‖x‖^2 = nm (x 0) (x 1) (x 2) := by
  rw [EuclideanSpace.norm_sq_eq]; simp [Fin.sum_univ_three,nm]; ring
def ctr (a b : ℝ) (A B : Space) : Space := WithLp.toLp 2 fun k => (b*A k+a*B k)/(a+b)
lemma GG (h : 0<a) (k : 0<b) (A B x : Space) : G a ‖x-A‖*G b ‖x-B‖ = G (a+b) ‖A-B‖*G (a*b/(a+b)) ‖x-ctr a b A B‖ := by
  unfold G
  --> ⊢ rexp (-‖x - A‖ ^ 2 / a) / √(π * a) ^ 3 * (rexp (-‖x - B‖ ^ 2 / b) / √(π * b) ^ 3) = rexp (-‖A - B‖ ^ 2 / (a + b)) / √(π * (a + b)) ^ 3 * (rexp (-‖x - ctr a b A B‖ ^ 2 / (a * b / (a + b))) / √(π * (a * b / (a + b))) ^ 3)
  rw [div_mul_div_comm,div_mul_div_comm,← exp_add,← exp_add,← mul_pow,← mul_pow,← sqrt_mul (by positivity),← sqrt_mul (by positivity)]
  --> ⊢ rexp (-‖x - A‖ ^ 2 / a + -‖x - B‖ ^ 2 / b) / √(π * a * (π * b)) ^ 3 = rexp (-‖A - B‖ ^ 2 / (a + b) + -‖x - ctr a b A B‖ ^ 2 / (a * b / (a + b))) / √(π * (a + b) * (π * (a * b / (a + b)))) ^ 3
  congr 2
  --> ⊢ -‖x - A‖ ^ 2 / a + -‖x - B‖ ^ 2 / b = -‖A - B‖ ^ 2 / (a + b) + -‖x - ctr a b A B‖ ^ 2 / (a * b / (a + b))
  · simp only [n2,nm,ctr,PiLp.sub_apply]; field_simp; ring
  --> ⊢ √(π * a * (π * b)) = √(π * (a + b) * (π * (a * b / (a + b))))
  · congr 1; /-> ⊢ π * a * (π * b) = π * (a + b) * (π * (a * b / (a + b))) -/ field_simp
lemma GGi (h : 0<a) (k : 0<b) (A B : Space) : HI volume (fun x => G a ‖x-A‖*G b ‖x-B‖) (G (a+b) ‖A-B‖) :=
  ((Gi (by positivity) _).mul _).cg (fun x => (GG h k A B x).symm) (mul_one _)
def J (a r : ℝ) := 2/√π * ∫ t in (0:ℝ)..(√a)⁻¹, exp (-r^2*t^2)
lemma JJe (h : 0<a) (r) : JJ a (r^2) = J a r := by
  unfold JJ; split_ifs with t
  --> t : 123e-15 < r ^ 2  ⊢ erf (√(r ^ 2) / √a) / √(r ^ 2) = J a r
  · have p : 0 < √(r^2) := sqrt_pos.2 (lt_trans (by norm_num) t)
    have := intervalIntegral.integral_comp_mul_left (a:=0) (b:=(√a)⁻¹) (fun t => exp (-t^2)) (ne_of_gt p)
    --> this : ∫ (x : ℝ) in 0..(√a)⁻¹, rexp (-(√(r ^ 2) * x) ^ 2) = (√(r ^ 2))⁻¹ • ∫ (x : ℝ) in √(r ^ 2) * 0..√(r ^ 2) * (√a)⁻¹, rexp (-x ^ 2)
    simp only [mul_pow,sq_sqrt (sq_nonneg r),mul_zero,smul_eq_mul] at this
    --> this : ∫ (x : ℝ) in 0..(√a)⁻¹, rexp (-(r ^ 2 * x ^ 2)) = (√(r ^ 2))⁻¹ * ∫ (x : ℝ) in 0..√(r ^ 2) * (√a)⁻¹, rexp (-x ^ 2)
    simp only [J,Numerics.erf,neg_mul,this,div_eq_mul_inv]; /-> ⊢ (2 * (√π)⁻¹ * ∫ (t : ℝ) in 0..√(r ^ 2) * (√a)⁻¹, rexp (-t ^ 2)) * (√(r ^ 2))⁻¹ = 2 * (√π)⁻¹ * ((√(r ^ 2))⁻¹ * ∫ (t : ℝ) in 0..√(r ^ 2) * (√a)⁻¹, rexp (-t ^ 2)) -/ ring
  --> t : ¬123e-15 < r ^ 2  ⊢ 2 / √(π * a) * boys 0 (r ^ 2 / a) = J a r
  have := intervalIntegral.integral_comp_div (a:=0) (b:=1) (fun t => exp (-r^2*t^2)) (sqrt_pos.2 h).ne'
  --> this : ∫ (x : ℝ) in 0..1, rexp (-r ^ 2 * (x / √a) ^ 2) = √a • ∫ (x : ℝ) in 0 / √a..1 / √a, rexp (-r ^ 2 * x ^ 2)
  simp only [div_pow,sq_sqrt h.le,zero_div,one_div,smul_eq_mul] at this
  --> this : ∫ (x : ℝ) in 0..1, rexp (-r ^ 2 * (x ^ 2 / a)) = √a * ∫ (x : ℝ) in 0..(√a)⁻¹, rexp (-r ^ 2 * x ^ 2)
  simp only [JJ,boys,mul_zero,pow_zero,one_mul,show ∀ t : ℝ, -(r^2/a)*t^2 = -r^2*(t^2/a) from fun t => by ring]
  --> ⊢ 2 / √(π * a) * ∫ (t : ℝ) in 0..1, rexp (-r ^ 2 * (t ^ 2 / a)) = J a r
  rw [this,J,sqrt_mul pi_pos.le]; /-> ⊢ 2 / (√π * √a) * (√a * ∫ (x : ℝ) in 0..(√a)⁻¹, rexp (-r ^ 2 * x ^ 2)) = 2 / √π * ∫ (t : ℝ) in 0..(√a)⁻¹, rexp (-r ^ 2 * t ^ 2) -/ field_simp
lemma J0 (a r) : 0 ≤ J a r := mul_nonneg (by positivity) (intervalIntegral.integral_nonneg (by positivity) fun _ _ => by positivity)
lemma Jm (a) (h : 0≤r) (k : r≤b) : J a b ≤ J a r := by
  refine mul_le_mul_of_nonneg_left (intervalIntegral.integral_mono (by positivity) (Continuous.intervalIntegrable (by fun_prop) _ _) (Continuous.intervalIntegrable (by fun_prop) _ _) fun t => ?_) (by positivity)
  --> t : ℝ  ⊢ rexp (-b ^ 2 * t ^ 2) ≤ rexp (-r ^ 2 * t ^ 2)
  dsimp only; gcongr
lemma Ed (r s : ℝ) : HasDerivAt (fun s => ∫ t in (0:ℝ)..s, exp (-r^2*t^2)) (exp (-r^2*s^2)) s :=
  (Continuous.integral_hasStrictDerivAt (f:=fun t => exp (-r^2*t^2)) (by fun_prop) 0 s).hasDerivAt
lemma Jd (h : 0<a) (r) : HasDerivAt (fun a => -J a r) (π*G a r) a := by
  refine (((Ed r _).comp a ((hasDerivAt_sqrt h.ne').inv (by positivity))).const_mul (2/√π)).neg.congr_deriv ?_
  --> ⊢ -(2 / √π * (rexp (-r ^ 2 * (fun x => √x)⁻¹ a ^ 2) * (-(1 / (2 * √a)) / √a ^ 2))) = π * G a r
  have : -r^2*(√a)⁻¹^2 = -r^2/a := by rw [inv_pow,sq_sqrt h.le]; /-> ⊢ -r ^ 2 * a⁻¹ = -r ^ 2 / a -/ rfl
  simp only [Pi.inv_apply,this,G,sqrt_mul pi_pos.le]
  --> ⊢ -(2 / √π * (rexp (-r ^ 2 / a) * (-(1 / (2 * √a)) / √a ^ 2))) = π * (rexp (-r ^ 2 / a) / (√π * √a) ^ 3)
  field_simp; /-> ⊢ √π ^ 2 = π -/ simp [pi_pos.le]
lemma Jt (r) : Tendsto (fun a => -J a r) atTop (𝓝 0) := by
  simpa [J] using (((Ed r 0).continuousAt.tendsto.comp (tendsto_inv_atTop_zero.comp tendsto_sqrt_atTop)).const_mul (2/√π)).neg
abbrev hl : Measure ℝ := volume.restrict (Set.Ioi 0)
lemma hlp : ∀ᵐ u ∂hl, 0<u := ae_restrict_mem measurableSet_Ioi
lemma ftc {f g : ℝ → ℝ} (c : ContinuousWithinAt f (Set.Ici 0) 0) (d : ∀ x, 0<x → HasDerivAt f (g x) x) (p : ∀ x, 0≤g x) (t : Tendsto f atTop (𝓝 0)) : HI hl g (0-f 0) :=
  ⟨integrableOn_Ioi_deriv_of_nonneg c d (fun x _ => p x) t,integral_Ioi_of_hasDerivAt_of_nonneg c d (fun x _ => p x) t⟩
lemma Jh (h : 0<a) (r) : HI hl (fun u => π*G (a+u) r) (J a r) := by
  have d (u : ℝ) (k : 0≤u) := (Jd (a:=a+u) (by positivity) r).comp_const_add a u
  --> d : ∀ (u : ℝ), 0 ≤ u → HasDerivAt (fun x => -J (a + x) r) (π * G (a + u) r) u
  exact (ftc (d 0 le_rfl).continuousAt.continuousWithinAt (fun u k => d u k.le) (fun _ => mul_nonneg pi_pos.le (G0 _ _)) ((Jt r).comp (tendsto_atTop_add_const_left _ a tendsto_id))).cg (fun _ => rfl) (by simp)
lemma Jinf (h : 0<r) : 2/√π * ∫ t in Set.Ioi (0:ℝ), exp (-r^2*t^2) = 1/r := by
  rw [integral_gaussian_Ioi,sqrt_div pi_pos.le,sqrt_sq h.le]; field_simp
lemma Jle (a) (h : 0<r) : J a r ≤ 1/r := by
  rw [← Jinf h,J,intervalIntegral.integral_of_le (by positivity)]
  --> ⊢ 2 / √π * ∫ (x : ℝ) in Set.Ioc 0 (√a)⁻¹, rexp (-r ^ 2 * x ^ 2) ∂volume ≤ 2 / √π * ∫ (t : ℝ) in Set.Ioi 0, rexp (-r ^ 2 * t ^ 2)
  exact mul_le_mul_of_nonneg_left (setIntegral_mono_set (integrable_exp_neg_mul_sq (by positivity)).integrableOn (.of_forall fun _ => (exp_pos _).le) (.of_forall fun _ h => h.1)) (by positivity)
lemma Ch (h : 0<r) : HI hl (fun u => π*G u r) (1/r) := by
  refine (ftc (f:=Function.update (fun a => -J a r) 0 (-(1/r))) (g:=fun u => π*G u r) ?_ ?_ (fun _ => mul_nonneg pi_pos.le (G0 _ _)) ?_).cg (fun _ => rfl) (by simp)
  --> ⊢ ContinuousWithinAt (Function.update (fun a => -J a r) 0 (-(1 / r))) (Set.Ici 0) 0
  · rw [continuousWithinAt_update_same,Set.Ici_sdiff_left,← Jinf h]
    --> ⊢ Tendsto (fun a => -J a r) (𝓝[>] 0) (𝓝 (-(2 / √π * ∫ (t : ℝ) in Set.Ioi 0, rexp (-r ^ 2 * t ^ 2))))
    refine ((intervalIntegral_tendsto_integral_Ioi 0 (integrable_exp_neg_mul_sq (by positivity)).integrableOn ?_).const_mul _).neg
    --> ⊢ Tendsto (fun a => (√a)⁻¹) (𝓝[>] 0) atTop
    simpa [Function.comp_def] using tendsto_sqrt_atTop.comp tendsto_inv_nhdsGT_zero
  --> ⊢ ∀ (x : ℝ), 0 < x → HasDerivAt (Function.update (fun a => -J a r) 0 (-(1 / r))) (π * G x r) x
  · exact fun x k => (Jd k r).congr_of_eventuallyEq ((eventually_ne_nhds k.ne').mono fun y e => by simp [e])
  --> ⊢ Tendsto (Function.update (fun a => -J a r) 0 (-(1 / r))) atTop (𝓝 0)
  · exact (Jt r).congr' ((eventually_ne_atTop 0).mono fun y e => by simp [e])
lemma pot (h : 0<a) (A B : Space) : HI volume (fun x => G a ‖x-A‖*(1/‖x-B‖)) (J a ‖A-B‖) := by
  refine ton (fun z : ℝ × Space => G a ‖z.2-A‖*(π*G z.1 ‖z.2-B‖)) (by unfold G; fun_prop) (by intro z; unfold G; positivity) (Jh h _) ?_ ?_
  --> ⊢ ∀ᵐ (x : ℝ) ∂hl, HI volume (fun y => G a ‖(x, y).2 - A‖ * (π * G (x, y).1 ‖(x, y).2 - B‖)) (π * G (a + x) ‖A - B‖)
  · exact hlp.mono fun u k => ((GGi h k A B).mul π).cg (fun _ => by ring) rfl
  --> ⊢ ∀ᵐ (y : Space), HI hl (fun x => G a ‖(x, y).2 - A‖ * (π * G (x, y).1 ‖(x, y).2 - B‖)) (G a ‖y - A‖ * (1 / ‖y - B‖))
  · exact (Measure.ae_ne volume B).mono fun x k => (Ch (norm_sub_pos_iff.2 k)).mul (G a ‖x-A‖)
lemma pot2 (h : 0<a) (k : 0<b) (A B : Space) : HI volume (fun x => G a ‖x-A‖*J b ‖x-B‖) (J (a+b) ‖A-B‖) := by
  refine ton (fun z : ℝ × Space => G a ‖z.2-A‖*(π*G (b+z.1) ‖z.2-B‖)) (by unfold G; fun_prop) (by intro z; unfold G; positivity) (Jh (add_pos h k) _) ?_ ?_
  --> ⊢ ∀ᵐ (x : ℝ) ∂hl, HI volume (fun y => G a ‖(x, y).2 - A‖ * (π * G (b + (x, y).1) ‖(x, y).2 - B‖)) (π * G (a + b + x) ‖A - B‖)
  · exact hlp.mono fun u l => ((GGi h (add_pos k l) A B).mul π).cg (fun _ => by ring) (by rw [add_assoc])
  --> ⊢ ∀ᵐ (y : Space), HI hl (fun x => G a ‖(x, y).2 - A‖ * (π * G (b + (x, y).1) ‖(x, y).2 - B‖)) (G a ‖y - A‖ * J b ‖y - B‖)
  · exact .of_forall fun x => (Jh k ‖x-B‖).mul (G a ‖x-A‖)
lemma pot3 (h : 0<a) (k : 0<b) (A B : Space) : HI (volume.prod volume) (fun z : Space × Space => G a ‖z.1-A‖*(G b ‖z.2-B‖*(1/‖z.1-z.2‖))) (J (a+b) ‖A-B‖) :=
  ton1 _ (by unfold G; fun_prop) (by intro z; unfold G; positivity) (.of_forall fun x => ((pot k B x).mul (G a ‖x-A‖)).cg (fun y => by rw [norm_sub_rev y x]) (by rw [norm_sub_rev B])) (pot2 h k A B)
end
lemma Jpsd {ι} (s : Finset ι) (q a : ι → ℝ) (A : ι → Space) (h : ∀ i ∈ s, 0<a i) : 0 ≤ ∑ i ∈ s, ∑ j ∈ s, q i*q j*J (a i+a j) ‖A i-A j‖ := by
  refine (HI.sum s fun i k => HI.sum s fun j l => (Jh (add_pos (h i k) (h j l)) ‖A i-A j‖).mul (q i*q j)).pos (hlp.mono fun u p => ?_)
  --> u : ℝ;  p : 0 < u  ⊢ 0 ≤ ∑ i ∈ s, ∑ i_1 ∈ s, q i * q i_1 * (π * G (a i + a i_1 + u) ‖A i - A i_1‖)
  have := HI.sum s fun i k => HI.sum s fun j l => ((GGi (add_pos (h i k) (half_pos p)) (add_pos (h j l) (half_pos p)) (A i) (A j)).mul π).mul (q i*q j)
  --> this : HI volume (fun x => ∑ i ∈ s, ∑ i_1 ∈ s, q i * q i_1 * (π * (G (a i + u / 2) ‖x - A i‖ * G (a i_1 + u / 2) ‖x - A i_1‖))) (∑ i ∈ s, ∑ i_1 ∈ s, q i * q i_1 * (π * G (a i + u / 2 + (a i_1 + u / 2)) ‖A i - A i_1‖))
  simp only [show ∀ a b : ℝ, a+u/2+(b+u/2)=a+b+u from fun _ _ => by ring] at this
  --> this : HI volume … (∑ x ∈ s, ∑ x_1 ∈ s, q x * q x_1 * (π * G (a x + a x_1 + u) ‖A x - A x_1‖))
  refine this.pos (.of_forall fun x => (mul_nonneg pi_pos.le (mul_self_nonneg (∑ i ∈ s, q i*G (a i+u/2) ‖x-A i‖))).trans_eq ?_)
  --> x : Space
  --> ⊢ π * ((∑ i ∈ s, q i * G (a i + u / 2) ‖x - A i‖) * ∑ i ∈ s, q i * G (a i + u / 2) ‖x - A i‖) = ∑ i ∈ s, ∑ i_1 ∈ s, q i * q i_1 * (π * (G (a i + u / 2) ‖x - A i‖ * G (a i_1 + u / 2) ‖x - A i_1‖))
  rw [Finset.sum_mul_sum]; simp only [Finset.mul_sum]
  --> ⊢ ∑ x_1 ∈ s, ∑ i ∈ s, π * (q x_1 * G (a x_1 + u / 2) ‖x - A x_1‖ * (q i * G (a i + u / 2) ‖x - A i‖)) = …
  exact Finset.sum_congr rfl fun _ _ => Finset.sum_congr rfl fun _ _ => by ring
abbrev Cf := Fin 16 → Space
lemma wd {α} [MeasurableSpace α] {μ : Measure α} {p f : α → ℝ} {a} (m : AEMeasurable p μ) (h : ∀ x, 0≤p x) : HI (μ.withDensity fun x => .ofReal (p x)) f a ↔ HI μ (fun x => p x*f x) a := by
  have i := integrable_withDensity_iff_integrable_smul₀' (g:=f) m.ennreal_ofReal (.of_forall fun _ => ENNReal.ofReal_lt_top)
  --> i : Integrable f (μ.withDensity fun x => ENNReal.ofReal (p x)) ↔ Integrable (fun x => (ENNReal.ofReal (p x)).toReal • f x) μ
  have e := integral_withDensity_eq_integral_toReal_smul₀ m.ennreal_ofReal (.of_forall fun _ => ENNReal.ofReal_lt_top) f
  --> e : (∫ (x : α), f x ∂μ.withDensity fun x => ENNReal.ofReal (p x)) = ∫ (x : α), (ENNReal.ofReal (p x)).toReal • f x ∂μ
  simp only [ENNReal.toReal_ofReal (h _),smul_eq_mul] at i e
  --> i : Integrable f (μ.withDensity fun x => ENNReal.ofReal (p x)) ↔ Integrable (fun x => p x * f x) μ
  --> e : (∫ (x : α), f x ∂μ.withDensity fun x => ENNReal.ofReal (p x)) = ∫ (x : α), p x * f x ∂μ
  exact ⟨fun k => ⟨i.1 k.i,e ▸ k.e⟩,fun k => ⟨i.2 k.i,e.trans k.e⟩⟩
lemma HI.mp {α β} [MeasurableSpace α] [MeasurableSpace β] {μ : Measure α} {ν : Measure β} {f a t} (h : HI ν f a) (m : MeasurePreserving t μ ν) : HI μ (fun x => f (t x)) a := by
  obtain ⟨m,rfl⟩ := m
  exact ⟨h.i.comp_measurable m, by rw [← h.e,integral_map m.aemeasurable h.i.1]⟩
lemma marg (p : Fin 16 → Space → ℝ) (h : ∀ i x, 0≤p i x) (n : ∀ i, HI volume (p i) 1) :
    (∀ i (f : Space → ℝ) a, HI volume (fun x => p i x*f x) a → HI volume (fun x : Cf => (∏ k, p k (x k))*f (x i)) a) ∧
    (∀ i j, i≠j → ∀ (f : Space × Space → ℝ) a, HI (volume.prod volume) (fun z => p i z.1*p j z.2*f z) a → HI volume (fun x : Cf => (∏ k, p k (x k))*f (x i,x j)) a) := by
  let m (i) : Measure Space := volume.withDensity fun x => .ofReal (p i x)
  have ap (i s) (k : MeasurableSet s) : m i s = .ofReal (∫ x in s, p i x) := by
    rw [ofReal_integral_eq_lintegral_ofReal (n i).i.restrict (.of_forall (h i))]; /-> ⊢ (m i) s = ∫⁻ (x : Space) in s, ENNReal.ofReal (p i x) -/ exact withDensity_apply _ k
  have (i : Fin 16) : IsProbabilityMeasure (m i) := ⟨by simp [ap,(n i).e]⟩
  have I : Integrable (fun x : Cf => ∏ k, p k (x k)) := Integrable.fintype_prod fun i => (n i).i
  have P (x : Cf) : 0 ≤ ∏ k, p k (x k) := Finset.prod_nonneg fun _ _ => h _ _
  have e : Measure.pi m = volume.withDensity fun x : Cf => .ofReal (∏ k, p k (x k)) := by
    refine Measure.pi_eq fun s k => ?_
    --> s : Fin 16 → Set Space;  k : ∀ (i : Fin 16), MeasurableSet (s i)
    --> ⊢ (volume.withDensity fun x => ENNReal.ofReal (∏ k, p k (x k))) (Set.univ.pi s) = ∏ i, (m i) (s i)
    rw [withDensity_apply _ (.univ_pi k),← ofReal_integral_eq_lintegral_ofReal I.restrict (.of_forall P),volume_pi,Measure.restrict_pi_pi,integral_fintype_prod_eq_prod,ENNReal.ofReal_prod_of_nonneg fun i _ => integral_nonneg (h i)]
    --> ⊢ ∏ i, ENNReal.ofReal (∫ (x : Space) in s i, p i x ∂volume) = ∏ i, (m i) (s i)
    simp only [ap _ _ (k _)]
  constructor
  --> ⊢ ∀ (i : Fin 16) (f : Space → ℝ) (a : ℝ), …
  · intro i f a k
    --> i : Fin 16;  f : Space → ℝ;  a : ℝ;  k : HI volume (fun x => p i x * f x) a
    rw [← wd I.aemeasurable P,← e]
    --> ⊢ HI (Measure.pi m) (fun x => f (x i)) a
    exact ((wd (n i).i.aemeasurable (h i)).2 k).mp (measurePreserving_eval m i)
  --> ⊢ ∀ (i j : Fin 16), i ≠ j → ∀ (f : Space × Space → ℝ) (a : ℝ), HI (volume.prod volume) (fun z => p i z.1 * p j z.2 * f z) a → HI volume (fun x => (∏ k, p k (x k)) * f (x i, x j)) a
  · intro i j ne f a k
    --> i j : Fin 16;  ne : i ≠ j;  f : Space × Space → ℝ;  a : ℝ
    --> k : HI (volume.prod volume) (fun z => p i z.1 * p j z.2 * f z) a
    rw [← wd I.aemeasurable P,← e]
    --> ⊢ HI (Measure.pi m) (fun x => f (x i, x j)) a
    refine HI.mp (ν:=(m i).prod (m j)) ?_ ⟨by fun_prop,?_⟩
    --> ⊢ HI ((m i).prod (m j)) f a
    · rw [prod_withDensity₀ (n i).i.aemeasurable.ennreal_ofReal (n j).i.aemeasurable.ennreal_ofReal]
      --> ⊢ HI ((volume.prod volume).withDensity fun z => ENNReal.ofReal (p i z.1) * ENNReal.ofReal (p j z.2)) f a
      simp only [← ENNReal.ofReal_mul (h _ _)]
      --> ⊢ HI ((volume.prod volume).withDensity fun z => ENNReal.ofReal (p i z.1 * p j z.2)) f a
      exact (wd ((n i).i.mul_prod (n j).i).aemeasurable fun _ => mul_nonneg (h _ _) (h _ _)).2 k
    --> ⊢ Measure.map (fun x => (x i, x j)) (Measure.pi m) = (m i).prod (m j)
    · have t := (ProbabilityTheory.iIndepFun_pi (μ:=m) (X:=fun _ x => x) fun _ => aemeasurable_id).indepFun ne
      --> t : ProbabilityTheory.IndepFun (fun ω => ω i) (fun ω => ω j) (Measure.pi m)
      rw [(ProbabilityTheory.indepFun_iff_map_prod_eq_prod_map_map (measurable_pi_apply i).aemeasurable (measurable_pi_apply j).aemeasurable).1 t]
      --> ⊢ (Measure.map (fun f => f i) (Measure.pi m)).prod (Measure.map (fun f => f j) (Measure.pi m)) = (m i).prod (m j)
      exact congrArg₂ _ (measurePreserving_eval m i).map_eq (measurePreserving_eval m j).map_eq
def LI (f : Cf → ℝ) := ∀ u : Cf → ℝ, Continuous u → HasCompactSupport u → Integrable fun x => f x*u x
lemma li {f : Cf → ℝ} (h : Integrable fun x : Cf => (∏ k, G 1 ‖x k-0‖)*f x) : LI f := by
  intro u c s
  --> u : Cf → ℝ;  c : Continuous u;  s : HasCompactSupport u  ⊢ Integrable (fun x => f x * u x) volume
  have p (x : Cf) : (∏ k, G 1 ‖x k-0‖) ≠ 0 := by unfold G; /-> ⊢ ∏ k, rexp (-‖x k - 0‖ ^ 2 / 1) / √(π * 1) ^ 3 ≠ 0 -/ positivity
  have := h.locallyIntegrable.integrable_smul_left_of_hasCompactSupport (c.mul (Continuous.inv₀ (by unfold G; fun_prop) p)) s.mul_right
  --> this : Integrable (fun x => (u * (fun x => ∏ k, G 1 ‖x k - 0‖)⁻¹) x • ((∏ k, G 1 ‖x k - 0‖) * f x)) volume
  refine this.congr (.of_forall fun x => ?_)
  --> x : Cf
  --> ⊢ (fun x => (u * (fun x => ∏ k, G 1 ‖x k - 0‖)⁻¹) x • ((∏ k, G 1 ‖x k - 0‖) * f x)) x = (fun x => f x * u x) x
  have := p x
  --> this : ∏ k, G 1 ‖x k - 0‖ ≠ 0
  simp only [Pi.mul_apply,Pi.inv_apply,smul_eq_mul]; /-> ⊢ u x * (∏ k, G 1 ‖x k - 0‖)⁻¹ * ((∏ k, G 1 ‖x k - 0‖) * f x) = f x * u x -/ field_simp
lemma li1 (i) (A : Space) : LI fun x => 1/‖x i-A‖ :=
  li ((marg _ (fun _ _ => G0 _ _) fun _ => Gi one_pos 0).1 i _ _ (pot one_pos 0 A)).i
lemma li2 (i j) (h : i≠j) : LI fun x => 1/‖x i-x j‖ :=
  li ((marg _ (fun _ _ => G0 _ _) fun _ => Gi one_pos 0).2 i j h (fun z => 1/‖z.1-z.2‖) _ ((pot3 one_pos one_pos 0 0).cg (fun _ => (mul_assoc _ _ _).symm) rfl)).i
def RR (c : ℕ) : Space := !₂[R0 c,R1 c,R2 c]
lemma n1 (x : Space) : ‖x‖ = √(nm (x 0) (x 1) (x 2)) := by rw [← n2,sqrt_sq (norm_nonneg _)]
def VV (x : Cf) := ∑ i, ((∑ j ∈ Finset.Iio i, 1/‖x i-x j‖) - ∑ c ∈ Finset.range 7, Z c*(1/‖x i-RR c‖))+nuc
lemma vc {α} (a : α) : ![a,a,a,a,a,a,a,a,a,a,a,a,a,a,a,a] = fun _ => a := by
  funext i; /-> i : Fin (Nat.succ 0).succ.succ.succ.succ.succ.succ.succ.succ.succ.succ.succ.succ.succ.succ.succ  ⊢ ![a, a, a, a, a, a, a, a, a, a, a, a, a, a, a, a] i = a -/ fin_cases i <;> rfl
lemma Ve (x) : particles.potential x = VV x := by
  have e : nuclei = [0,1,2,3,4,5,6].map fun c => (Z c,RR c) := by simp [nuclei,Z,RR,R0,R1,R2]
  simp only [particles,moving,vc,VV,e]
  --> ⊢ ∑ x_1, (∑ x_2 < x_1, -1 * -1 / ‖x x_1 - x x_2‖ + (List.map (fun n => -1 * n.1 / ‖x x_1 - n.2‖) (List.map (fun c => (Z c, RR c)) [0, 1, 2, 3, 4, 5, 6])).sum) + nuclearRepulsion (List.map (fun c => (Z c, RR c)) [0, 1, 2, 3, 4, 5, 6]) = ∑ i, (∑ j < i, 1 / ‖x i - x j‖ - ∑ c ∈ Finset.range 7, Z c * (1 / ‖x i - RR c‖)) + nuc
  refine congrArg₂ _ (Finset.sum_congr rfl fun i _ => ?_) ?_
  --> i : Fin 16;  x✝ : i ∈ Finset.univ
  --> ⊢ ∑ x_1 < i, -1 * -1 / ‖x i - x x_1‖ + (List.map (fun n => -1 * n.1 / ‖x i - n.2‖) …).sum = ∑ j < i, 1 / ‖x i - x j‖ - …
  · simp [Finset.sum_range_succ]; /-> ⊢ ∑ x_1 < i, ‖x i - x x_1‖⁻¹ + (-Z 0 / ‖x i - RR 0‖ + (-Z 1 / ‖x i - RR 1‖ + (-Z 2 / ‖x i - RR 2‖ + (-Z 3 / ‖x i - RR 3‖ + (-Z 4 / ‖x i - RR 4‖ + (-Z 5 / ‖x i - RR 5‖ + -Z 6 / ‖x i - RR 6‖)))))) = ∑ x_1 < i, ‖x i - x x_1‖⁻¹ - (Z 0 * ‖x i - RR 0‖⁻¹ + Z 1 * ‖x i - RR 1‖⁻¹ + Z 2 * ‖x i - RR 2‖⁻¹ + Z 3 * ‖x i - RR 3‖⁻¹ + Z 4 * ‖x i - RR 4‖⁻¹ + Z 5 * ‖x i - RR 5‖⁻¹ + Z 6 * ‖x i - RR 6‖⁻¹) -/ ring
  --> ⊢ nuclearRepulsion (List.map (fun c => (Z c, RR c)) [0, 1, 2, 3, 4, 5, 6]) = nuc
  · simp [nuclearRepulsion,nuc,Finset.sum_range_succ,n1,RR]; ring
lemma liV : LI VV := by
  intro u c s
  --> u : Cf → ℝ;  c : Continuous u;  s : HasCompactSupport u  ⊢ Integrable (fun x => VV x * u x) volume
  simp only [VV,add_mul,Finset.sum_mul,sub_mul,mul_assoc]
  --> ⊢ Integrable (fun x => ∑ x_1, (∑ i < x_1, 1 / ‖x x_1 - x i‖ * u x - ∑ x_2 ∈ Finset.range 7, Z x_2 * (1 / ‖x x_1 - RR x_2‖ * u x)) + nuc * u x) volume
  exact (integrable_finsetSum _ fun i _ => (integrable_finsetSum _ fun j h => li2 i j (Finset.mem_Iio.1 h).ne' u c s).sub (integrable_finsetSum _ fun k _ => (li1 i _ u c s).const_mul _)).add ((c.integrable_of_hasCompactSupport s).const_mul _)
lemma tri (f : Fin 16 → Fin 16 → ℝ) (h : ∀ i j, f i j=f j i) : ∑ i, ∑ j ∈ Finset.Iio i, f i j = (∑ i, ∑ j, f i j - ∑ i, f i i)/2 := …  -- left out, as it's proved elsewhere
def ev (i : Fin 16) (k : Fin 3) : Cf := Pi.single i (EuclideanSpace.single k 1)
def KK (u : Cf → ℝ) (x : Cf) := ∑ i, ∑ k, fderiv ℝ u x (ev i k)^2/2
lemma Ee (u) : particles.energy u = ∫ x, KK u x+VV x*u x^2 := by
  simp only [Particles.energy,Ve]; /-> ⊢ ∫ (x : Fin 16 → Space), kinetic particles.mass u x + VV x * u x ^ 2 = ∫ (x : Cf), KK u x + VV x * u x ^ 2 -/ simp only [particles,moving,vc,kinetic,KK,ev,mul_one]
abbrev Sm (u : Cf → ℝ) := ContDiff ℝ (⊤:ℕ∞) u
lemma smc {u} (h : Sm u) (v) : Continuous fun x => fderiv ℝ u x v := (h.continuous_fderiv (by simp)).clm_apply continuous_const
lemma smd {u} (h : Sm u) (x) : HasFDerivAt u (fderiv ℝ u x) x := (h.differentiable (by simp) x).hasFDerivAt
lemma cs2 {u : Cf → ℝ} (s : HasCompactSupport u) : HasCompactSupport fun x => u x^2 := s.comp_left (g:=fun t : ℝ => t^2) (by simp)
lemma i2 {u : Cf → ℝ} (c : Continuous u) (s : HasCompactSupport u) : Integrable fun x => u x^2 := (c.pow 2).integrable_of_hasCompactSupport (cs2 s)
lemma Ki {u} (h : Sm u) (s : HasCompactSupport u) : Integrable (KK u) :=
  integrable_finsetSum _ fun _ _ => integrable_finsetSum _ fun _ _ => (i2 (smc h _) (s.fderiv_apply ℝ _)).div_const _
lemma Eh {u} (h : Sm u) (s : HasCompactSupport u) : HI volume (fun x => KK u x+VV x*u x^2) (particles.energy u) :=
  ⟨(Ki h s).add (liV _ (h.continuous.pow 2) (cs2 s)),(Ee u).symm⟩
end
noncomputable section
open MeasureTheory Real Filter Topology Numerics Finset
def AA (c : ℕ) (r : ℝ) := ∑ k ∈ range 24, kw c k*max (kt c k-r) 0^2
def DD (c : ℕ) (r : ℝ) := ∑ k ∈ range 24, -kw c k*max (kt c k-r) 0
@[fun_prop] lemma Ac (c) : Continuous (AA c) := by unfold AA; /-> ⊢ Continuous fun r => ∑ k ∈ range 24, kw c k * max (kt c k - r) 0 ^ 2 -/ fun_prop
@[fun_prop] lemma Dc (c) : Continuous (DD c) := by unfold DD; /-> ⊢ Continuous fun r => ∑ k ∈ range 24, -kw c k * max (kt c k - r) 0 -/ fun_prop
lemma md (x : ℝ) : HasDerivAt (fun x : ℝ => max x 0^2) (2*max x 0) x := …  -- left out, as it's much like another proof
lemma Ad (c r) : HasDerivAt (AA c) (2*DD c r) r := by
  rw [DD,mul_sum]
  --> ⊢ HasDerivAt (AA c) (∑ i ∈ range 24, 2 * (-kw c i * max (kt c i - r) 0)) r
  exact HasDerivAt.fun_sum fun k _ => (((md _).comp r ((hasDerivAt_id' r).const_sub (kt c k))).const_mul (kw c k)).congr_deriv (by ring)
lemma Abd (c) : ∃ a b, ∀ r, 0≤r → |AA c r|≤a ∧ |DD c r|≤b := by
  refine ⟨∑ k ∈ range 24, |kw c k| *max (kt c k) 0^2,∑ k ∈ range 24, |kw c k| *max (kt c k) 0,fun r h => ⟨?_,?_⟩⟩ <;>
  · refine (abs_sum_le_sum_abs _ _).trans (sum_le_sum fun k _ => ?_)
    simp only [abs_mul,abs_neg,abs_pow,abs_of_nonneg (le_max_right (kt c k-r) 0)]
    gcongr; linarith
def f0 (c : ℕ) (y r : ℝ) := AA c r*(y/r)
def f1 (c : ℕ) (y r : ℝ) := 2*DD c r*(y/r)^2+AA c r*(1-(y/r)^2)*(1/r)
lemma ae1 (i) (A : Space) : ∀ᵐ x : Cf, 0<‖x i-A‖ :=
  (Measure.ae_eval_ne (fun _ : Fin 16 => (volume : Measure Space)) i A).mono fun _ h => norm_sub_pos_iff.2 h
lemma ibp {u} (h : Sm u) (s : HasCompactSupport u) (c i k) : HI volume (fun x : Cf => f0 c ((x i-RR c) k) ‖x i-RR c‖*fderiv ℝ u x (ev i k)+f1 c ((x i-RR c) k) ‖x i-RR c‖*u x) 0 := by
  obtain ⟨a,b,ab⟩ := Abd c
  --> a b : ℝ;  ab : ∀ (r : ℝ), 0 ≤ r → |AA c r| ≤ a ∧ |DD c r| ≤ b
  have a0 := (abs_nonneg _).trans (ab 0 le_rfl).1
  --> a0 : 0 ≤ a
  have b0 := (abs_nonneg _).trans (ab 0 le_rfl).2
  --> b0 : 0 ≤ b
  let F (e : ℝ) (x : Cf) := f0 c ((x i-RR c) k) √(‖x i-RR c‖^2+e^2)
  let H (e : ℝ) (x : Cf) := f1 c ((x i-RR c) k) √(‖x i-RR c‖^2+e^2)
  have bd (e) : ∀ᵐ x : Cf, |F e x|≤a*1+0*(1/‖x i-RR c‖) ∧ |H e x|≤2*b*1+a*1*(1/‖x i-RR c‖) := by
    filter_upwards [ae1 i (RR c)] with x p
    --> x : Cf;  p : 0 < ‖x i - RR c‖
    simp only [F,H,f0,f1,zero_mul,add_zero]
    --> ⊢ |AA c √(‖x i - RR c‖ ^ 2 + e ^ 2) * ((x i - RR c).ofLp k / √(‖x i - RR c‖ ^ 2 + e ^ 2))| ≤ a * 1 ∧ |2 * DD c √(‖x i - RR c‖ ^ 2 + e ^ 2) * ((x i - RR c).ofLp k / √(‖x i - RR c‖ ^ 2 + e ^ 2)) ^ 2 + AA c √(‖x i - RR c‖ ^ 2 + e ^ 2) * (1 - ((x i - RR c).ofLp k / √(‖x i - RR c‖ ^ 2 + e ^ 2)) ^ 2) * (1 / √(‖x i - RR c‖ ^ 2 + e ^ 2))| ≤ …
    have l : ‖x i-RR c‖≤√(‖x i-RR c‖^2+e^2) := le_sqrt_of_sq_le (by nlinarith)
    generalize √(‖x i-RR c‖^2+e^2) = r at *
    --> r : ℝ;  l : ‖x i - RR c‖ ≤ r
    --> ⊢ |AA c r * ((x i - RR c).ofLp k / r)| ≤ a * 1 ∧ |2 * DD c r * ((x i - RR c).ofLp k / r) ^ 2 + AA c r * (1 - ((x i - RR c).ofLp k / r) ^ 2) * (1 / r)| ≤ …
    have r0 := p.trans_le l
    --> r0 : 0 < r
    have t : |(x i-RR c) k/r|≤1 := by
      rw [abs_div,abs_of_pos r0,div_le_one r0]; /-> ⊢ |(x i - RR c).ofLp k| ≤ r -/ exact (PiLp.norm_apply_le (x i-RR c) k).trans l
    generalize (x i-RR c) k/r = y at *
    --> y : ℝ;  t : |y| ≤ 1
    --> ⊢ |AA c r * y| ≤ a * 1 ∧ |2 * DD c r * y ^ 2 + AA c r * (1 - y ^ 2) * (1 / r)| ≤ …
    have t2 := (sq_le_one_iff_abs_le_one y).2 t
    --> t2 : y ^ 2 ≤ 1
    have t3 : |1-y^2|≤1 := abs_le.2 ⟨by linarith,by nlinarith⟩
    obtain ⟨_,_⟩ := ab r r0.le
    --> left✝ : |AA c r| ≤ a;  right✝ : |DD c r| ≤ b
    refine ⟨by rw [abs_mul]; gcongr,(abs_add_le _ _).trans ?_⟩
    --> ⊢ |2 * DD c r * y ^ 2| + |AA c r * (1 - y ^ 2) * (1 / r)| ≤ 2 * b * 1 + a * 1 * (1 / ‖x i - RR c‖)
    simp only [abs_mul,abs_two,abs_sq,abs_of_pos (one_div_pos.2 r0)]; /-> ⊢ 2 * |DD c r| * y ^ 2 + |AA c r| * |1 - y ^ 2| * (1 / r) ≤ 2 * b * 1 + a * 1 * (1 / ‖x i - RR c‖) -/ gcongr
  have dom (P : ℝ → Cf → ℝ) (a b : ℝ) (w : Cf → ℝ) (cw : Continuous w) (sw : HasCompactSupport w) (B : ∀ e, ∀ᵐ x : Cf, |P e x|≤a+b*(1/‖x i-RR c‖)) (m : ∀ e, Measurable (P e)) (C : ∀ x : Cf, √(‖x i-RR c‖^2+0^2)≠0 → ContinuousAt (fun e => P e x) 0) : (∀ e, Integrable fun x => P e x*w x) ∧ ContinuousAt (fun e => ∫ x, P e x*w x) 0 := by
    have I : Integrable fun x => a*‖w x‖+b*(1/‖x i-RR c‖*‖w x‖) := ((cw.norm.integrable_of_hasCompactSupport sw.norm).const_mul a).add ((li1 i _ _ cw.norm sw.norm).const_mul b)
    have M (e) : AEStronglyMeasurable (fun x => P e x*w x) volume := ((m e).mul cw.measurable).aestronglyMeasurable
    have D (e) : ∀ᵐ x : Cf, ‖P e x*w x‖≤a*‖w x‖+b*(1/‖x i-RR c‖*‖w x‖) := (B e).mono fun x h => by
      --> e : ℝ;  x : Cf;  h : |P e x| ≤ a + b * (1 / ‖x i - RR c‖)
      --> ⊢ ‖P e x * w x‖ ≤ a * ‖w x‖ + b * (1 / ‖x i - RR c‖ * ‖w x‖)
      rw [norm_mul,norm_eq_abs]; /-> ⊢ |P e x| * ‖w x‖ ≤ a * ‖w x‖ + b * (1 / ‖x i - RR c‖ * ‖w x‖) -/ nlinarith [norm_nonneg (w x)]
    exact ⟨fun e => I.mono' (M e) (D e),continuousAt_of_dominated (.of_forall M) (.of_forall D) I ((ae1 i (RR c)).mono fun x p => (C x (by positivity)).mul continuousAt_const)⟩
  have dF (w cw sw) := dom F _ _ w cw sw (fun e => (bd e).mono fun _ h => h.1) (by intro e; simp only [F,f0]; fun_prop) (by intro x p; simp only [F,f0]; /-> w : Cf → ℝ;  cw : Continuous w;  sw : HasCompactSupport w;  x : Cf;  p : √(‖x i - RR c‖ ^ 2 + 0 ^ 2) ≠ 0  ⊢ ContinuousAt (fun e => AA c √(‖x i - RR c‖ ^ 2 + e ^ 2) * ((x i - RR c).ofLp k / √(‖x i - RR c‖ ^ 2 + e ^ 2))) 0 -/ fun_prop (disch:=exact p))
  --> dF : ∀ (w : Cf → ℝ), Continuous w → HasCompactSupport w → (∀ (e : ℝ), Integrable (fun x => F e x * w x) volume) ∧ ContinuousAt (fun e => ∫ (x : Cf), F e x * w x) 0
  have dH := dom H _ _ u h.continuous s (fun e => (bd e).mono fun _ h => h.2) (by intro e; simp only [H,f1]; fun_prop) (by intro x p; simp only [H,f1]; /-> x : Cf;  p : √(‖x i - RR c‖ ^ 2 + 0 ^ 2) ≠ 0  ⊢ ContinuousAt (fun e => 2 * DD c √(‖x i - RR c‖ ^ 2 + e ^ 2) * ((x i - RR c).ofLp k / √(‖x i - RR c‖ ^ 2 + e ^ 2)) ^ 2 + AA c √(‖x i - RR c‖ ^ 2 + e ^ 2) * (1 - ((x i - RR c).ofLp k / √(‖x i - RR c‖ ^ 2 + e ^ 2)) ^ 2) * (1 / √(‖x i - RR c‖ ^ 2 + e ^ 2))) 0 -/ fun_prop (disch:=exact p))
  --> dH : (∀ (e : ℝ), Integrable (fun x => H e x * u x) volume) ∧ ContinuousAt (fun e => ∫ (x : Cf), H e x * u x) 0
  have d1 := dF _ (smc h (ev i k)) (s.fderiv_apply ℝ _)
  --> d1 : (∀ (e : ℝ), Integrable (fun x => F e x * (fderiv ℝ u x) (ev i k)) volume) ∧ ContinuousAt (fun e => ∫ (x : Cf), F e x * (fderiv ℝ u x) (ev i k)) 0
  have E (e : ℝ) (ne : e≠0) : ∫ x, F e x*fderiv ℝ u x (ev i k) = -∫ x, H e x*u x := by
    refine integral_bilinear_hasLineDerivAt_right_eq_neg_left_of_integrable (B:=ContinuousLinearMap.mul ℝ ℝ) (v:=ev i k) (dH.1 e) (d1.1 e) ((dF u h.continuous s).1 e) (fun x _ => ?_) (fun x _ => (smd h x).hasLineDerivAt _)
    --> x : Cf;  x✝ : x ∈ tsupport u  ⊢ HasLineDerivAt ℝ (F e) (H e x) x (ev i k)
    have e1 (t : ℝ) : ((x+t•ev i k) i-RR c) k = (x i-RR c) k+t := by simp [ev]; /-> ⊢ (x i).ofLp k + t - (RR c).ofLp k = (x i).ofLp k - (RR c).ofLp k + t -/ ring
    have e2 (t : ℝ) : ‖(x+t•ev i k) i-RR c‖^2+e^2 = ‖x i-RR c‖^2+e^2+t*(2*(x i-RR c) k+t) := by
      simp only [n2,nm]; /-> ⊢ ((x + t • ev i k) i - RR c).ofLp 0 * ((x + t • ev i k) i - RR c).ofLp 0 + ((x + t • ev i k) i - RR c).ofLp 1 * ((x + t • ev i k) i - RR c).ofLp 1 + ((x + t • ev i k) i - RR c).ofLp 2 * ((x + t • ev i k) i - RR c).ofLp 2 + e ^ 2 = (x i - RR c).ofLp 0 * (x i - RR c).ofLp 0 + (x i - RR c).ofLp 1 * (x i - RR c).ofLp 1 + (x i - RR c).ofLp 2 * (x i - RR c).ofLp 2 + e ^ 2 + t * (2 * (x i - RR c).ofLp k + t) -/ fin_cases k <;> simp [ev] <;> ring
    simp only [HasLineDerivAt,F,H,e1,e2]
    --> ⊢ HasDerivAt (fun t => f0 c ((x i - RR c).ofLp k + t) √(‖x i - RR c‖ ^ 2 + e ^ 2 + t * (2 * (x i - RR c).ofLp k + t))) (f1 c ((x i - RR c).ofLp k) √(‖x i - RR c‖ ^ 2 + e ^ 2)) 0
    have p : 0<‖x i-RR c‖^2+e^2 := by positivity
    generalize ‖x i-RR c‖^2+e^2 = S at p
    --> S : ℝ;  p : 0 < S
    --> ⊢ HasDerivAt (fun t => f0 c ((x i - RR c).ofLp k + t) √(S + t * (2 * (x i - RR c).ofLp k + t))) (f1 c ((x i - RR c).ofLp k) √S) 0
    generalize (x i-RR c) k = y
    --> y : ℝ  ⊢ HasDerivAt (fun t => f0 c (y + t) √(S + t * (2 * y + t))) (f1 c y √S) 0
    have I := hasDerivAt_id' (0:ℝ)
    --> I : HasDerivAt (fun x => x) 1 0
    have q := sqrt_pos.2 p
    --> q : 0 < √S
    have d : HasDerivAt (fun t => √(S+t*(2*y+t))) (y/√S) 0 := (((I.fun_mul (I.const_add (2*y))).const_add S).sqrt (by simpa using p.ne')).congr_deriv (by simp; /-> ⊢ 2 * y / (2 * √S) = y / √S -/ field_simp)
    refine (((Ad c _).comp 0 d).fun_mul ((I.const_add y).fun_div d (by simpa using q.ne'))).congr_deriv ?_
    --> ⊢ 2 * DD c √(S + 0 * (2 * y + 0)) * (y / √S) * ((y + 0) / √(S + 0 * (2 * y + 0))) + (AA c ∘ fun t => √(S + t * (2 * y + t))) 0 * ((1 * √(S + 0 * (2 * y + 0)) - (y + 0) * (y / √S)) / √(S + 0 * (2 * y + 0)) ^ 2) = f1 c y √S
    simp only [f1,Function.comp,zero_mul,add_zero]; /-> ⊢ 2 * DD c √S * (y / √S) * (y / √S) + AA c √S * ((1 * √S - y * (y / √S)) / √S ^ 2) = 2 * DD c √S * (y / √S) ^ 2 + AA c √S * (1 - (y / √S) ^ 2) * (1 / √S) -/ field_simp
  have E0 := tendsto_nhds_unique_of_eventuallyEq (l:=𝓝[≠] (0:ℝ)) (d1.2.tendsto.mono_left nhdsWithin_le_nhds) (dH.2.tendsto.neg.mono_left nhdsWithin_le_nhds) (eventually_nhdsWithin_of_forall E)
  --> E0 : ∫ (x : Cf), F 0 x * (fderiv ℝ u x) (ev i k) = -∫ (x : Cf), H 0 x * u x
  exact ((HI.mk (d1.1 0) E0).add ⟨dH.1 0,rfl⟩).cg (fun x => by simp [F,H]) (by simp)
def fld (c : ℕ) (x : Space) : Space := (AA c ‖x-RR c‖/‖x-RR c‖) • (x-RR c)
def HH (c l : ℕ) (r : ℝ) := ∑ k ∈ range 12, qq c k*J (lv l+qb c k) r
def loc (l : ℕ) (x : Space) := ∑ c ∈ range 7, (HH c l ‖x-RR c‖+DD c ‖x-RR c‖+(AA c ‖x-RR c‖-Z c)/‖x-RR c‖) - ‖∑ c ∈ range 7, fld c x‖^2/2-se l
lemma dv (c) (y : Space) (h : 0<‖y‖) : ∑ k, f1 c (y k) ‖y‖ = 2*(DD c ‖y‖+AA c ‖y‖/‖y‖) := by
  have : (y 0/‖y‖)^2+(y 1/‖y‖)^2+(y 2/‖y‖)^2=1 := by field_simp; rw [n2,nm]; /-> ⊢ y.ofLp 0 ^ 2 + y.ofLp 1 ^ 2 + y.ofLp 2 ^ 2 = y.ofLp 0 * y.ofLp 0 + y.ofLp 1 * y.ofLp 1 + y.ofLp 2 * y.ofLp 2 -/ ring
  simp only [Fin.sum_univ_three,f1]
  --> ⊢ 2 * DD c ‖y‖ * (y.ofLp 0 / ‖y‖) ^ 2 + AA c ‖y‖ * (1 - (y.ofLp 0 / ‖y‖) ^ 2) * (1 / ‖y‖) + (2 * DD c ‖y‖ * (y.ofLp 1 / ‖y‖) ^ 2 + AA c ‖y‖ * (1 - (y.ofLp 1 / ‖y‖) ^ 2) * (1 / ‖y‖)) + (2 * DD c ‖y‖ * (y.ofLp 2 / ‖y‖) ^ 2 + AA c ‖y‖ * (1 - (y.ofLp 2 / ‖y‖) ^ 2) * (1 / ‖y‖)) = 2 * (DD c ‖y‖ + AA c ‖y‖ / ‖y‖)
  linear_combination (2*DD c ‖y‖-AA c ‖y‖/‖y‖)*this
lemma ons (F : Facts) (x : Cf) (l : Fin 16 → ℕ) (h : ∀ i, l i<56) (p : ∀ i j, i≠j → 0<‖x i-x j‖) : ∑ i, (∑ c ∈ range 7, HH c (l i) ‖x i-RR c‖-se (l i))-QQ/2 ≤ ∑ i, ∑ j ∈ Iio i, 1/‖x i-x j‖ := by
  have L (i) := F.2.1 _ (h i)
  --> L : ∀ (i : Fin 16), 0 < lv (l i)
  have t := Jpsd ((univ : Finset (Fin 16)).disjSum (range 7 ×ˢ range 12)) (Sum.elim (fun _ => -1) fun c => qq c.1 c.2) (Sum.elim (fun i => lv (l i)) fun c => qb c.1 c.2) (Sum.elim x fun c => RR c.1) (by
    --> ⊢ ∀ i ∈ univ.disjSum (range 7 ×ˢ range 12), 0 < Sum.elim (fun i => lv (l i)) (fun c => qb c.1 c.2) i
    rintro (i|c) m
    --> i : Fin 16;  m : Sum.inl i ∈ univ.disjSum (range 7 ×ˢ range 12)
    --> ⊢ 0 < Sum.elim (fun i => lv (l i)) (fun c => qb c.1 c.2) (Sum.inl i)
    · exact L i
    --> c : ℕ × ℕ;  m : Sum.inr c ∈ univ.disjSum (range 7 ×ˢ range 12)
    --> ⊢ 0 < Sum.elim (fun i => lv (l i)) (fun c => qb c.1 c.2) (Sum.inr c)
    · simp at m; /-> m : c.1 < 7 ∧ c.2 < 12 -/ exact F.2.2.1 _ m.1 _ m.2)
  --> t : 0 ≤ ∑ i ∈ univ.disjSum (range 7 ×ˢ range 12), ∑ j ∈ univ.disjSum (range 7 ×ˢ range 12), Sum.elim (fun x => -1) (fun c => qq c.1 c.2) i * Sum.elim (fun x => -1) (fun c => qq c.1 c.2) j * J (Sum.elim (fun i => lv (l i)) (fun c => qb c.1 c.2) i + Sum.elim (fun i => lv (l i)) (fun c => qb c.1 c.2) j) ‖Sum.elim x (fun c => RR c.1) i - Sum.elim x (fun c => RR c.1) j‖
  simp only [sum_disjSum,Sum.elim_inl,Sum.elim_inr,sum_add_distrib] at t
  rw [sum_comm (s:=range 7 ×ˢ range 12) (t:=univ)] at t
  simp only [sum_product,neg_mul,mul_neg,one_mul,mul_one,neg_neg,sum_neg_distrib,add_comm (qb _ _) (lv _),norm_sub_rev (RR _) (x _)] at t
  --> t : 0 ≤ ∑ x_1, ∑ x_2, J (lv (l x_1) + lv (l x_2)) ‖x x_1 - x x_2‖ + -∑ x_1, ∑ x_2 ∈ range 7, ∑ x_3 ∈ range 12, qq x_2 x_3 * J (lv (l x_1) + qb x_2 x_3) ‖x x_1 - RR x_2‖ + (-∑ x_1, ∑ x_2 ∈ range 7, ∑ x_3 ∈ range 12, qq x_2 x_3 * J (lv (l x_1) + qb x_2 x_3) ‖x x_1 - RR x_2‖ + ∑ x ∈ range 7, ∑ x_1 ∈ range 12, ∑ x_2 ∈ range 7, ∑ x_3 ∈ range 12, qq x x_1 * qq x_2 x_3 * J (qb x x_1 + qb x_2 x_3) ‖RR x - RR x_2‖)
  have q : QQ = ∑ c ∈ range 7, ∑ k ∈ range 12, ∑ d ∈ range 7, ∑ m ∈ range 12, qq c k*qq d m*J (qb c k+qb d m) ‖RR c-RR d‖ := by
    refine sum_congr rfl fun c a => sum_congr rfl fun k b => sum_congr rfl fun d e => sum_congr rfl fun m f => ?_
    --> c : ℕ;  a : c ∈ range 7;  k : ℕ;  b : k ∈ range 12;  d : ℕ;  e : d ∈ range 7;  m : ℕ
    --> f : m ∈ range 12
    --> ⊢ qq c k * qq d m * JJ (qb c k + qb d m) (nm (R0 c - R0 d) (R1 c - R1 d) (R2 c - R2 d)) = …
    rw [mem_range] at a b e f
    --> a : c < 7;  b : k < 12;  e : d < 7;  f : m < 12
    rw [← JJe (add_pos (F.2.2.1 _ a _ b) (F.2.2.1 _ e _ f)),n2]; /-> ⊢ … = qq c k * qq d m * JJ (qb c k + qb d m) (nm ((RR c - RR d).ofLp 0) ((RR c - RR d).ofLp 1) ((RR c - RR d).ofLp 2)) -/ rfl
  have s (i) : se (l i) = J (lv (l i)+lv (l i)) 0/2 := by rw [← JJe (add_pos (L i) (L i))]; /-> ⊢ se (l i) = JJ (lv (l i) + lv (l i)) (0 ^ 2) / 2 -/ simp [se]
  have u := sum_le_sum (s:=univ) fun i _ => sum_le_sum (s:=Iio i) fun j m => Jle (lv (l i)+lv (l j)) (p i j (mem_Iio.1 m).ne')
  --> u : ∑ i, ∑ i_1 < i, J (lv (l i) + lv (l i_1)) ‖x i - x i_1‖ ≤ ∑ i, ∑ i_1 < i, 1 / ‖x i - x i_1‖
  rw [tri _ (fun i j => by rw [add_comm,norm_sub_rev])] at u
  --> u : (∑ i, ∑ j, J (lv (l i) + lv (l j)) ‖x i - x j‖ - ∑ i, J (lv (l i) + lv (l i)) ‖x i - x i‖) / 2 ≤ ∑ i, ∑ i_1 < i, 1 / ‖x i - x i_1‖
  simp only [sub_self,norm_zero] at u
  --> u : (… - ∑ x, J (lv (l x) + lv (l x)) 0) / 2 ≤ ∑ i, ∑ i_1 < i, 1 / ‖x i - x i_1‖
  simp only [sum_sub_distrib,s,HH,← sum_div]
  --> ⊢ ∑ x_1, ∑ c ∈ range 7, ∑ k ∈ range 12, qq c k * J (lv (l x_1) + qb c k) ‖x x_1 - RR c‖ - (∑ i, J (lv (l i) + lv (l i)) 0) / 2 - QQ / 2 ≤ ∑ i, ∑ j < i, 1 / ‖x i - x j‖
  linarith
lemma ae2 (i j) : ∀ᵐ x : Cf, i≠j → 0<‖x i-x j‖ := by
  rw [eventually_imp_distrib_left]; intro h
  --> h : i ≠ j  ⊢ ∀ᵐ (x : Cf), 0 < ‖x i - x j‖
  have := Measure.addHaar_submodule (volume : Measure Cf) (LinearMap.ker ((LinearMap.proj i : Cf →ₗ[ℝ] Space)-LinearMap.proj j)) (by
    --> ⊢ (LinearMap.proj i - LinearMap.proj j).ker ≠ ⊤
    intro e
    --> e : (LinearMap.proj i - LinearMap.proj j).ker = ⊤  ⊢ False
    have := Submodule.eq_top_iff'.1 e (ev i 0)
    --> this : ev i 0 ∈ (LinearMap.proj i - LinearMap.proj j).ker
    simp [ev,h.symm] at this)
  --> this : volume ↑(LinearMap.proj i - LinearMap.proj j).ker = 0
  exact (measure_eq_zero_iff_ae_notMem.1 this).mono fun x k => by simpa using k
lemma lower (F : Facts) (L : ∀ x : Space, (∀ c, 0<‖x-RR c‖) → ∃ l<56, mu≤loc l x) (u) (S : particles.IsState u) : 16*mu-QQ/2+nuc ≤ particles.energy u := by
  obtain ⟨h,s,-,n⟩ := S
  --> h : ContDiff ℝ (↑⊤) u;  s : HasCompactSupport u;  n : ∫ (x : Fin 16 → Space), u x ^ 2 = 1
  have I := HI.sum univ fun i _ => HI.sum (range 7) fun c _ => HI.sum univ fun k _ => ibp (h.pow 2) (cs2 s) c i k
  --> I : HI volume (fun x => ∑ i, ∑ i_1 ∈ range 7, ∑ i_2, (f0 i_1 ((x i - RR i_1).ofLp i_2) ‖x i - RR i_1‖ * (fderiv ℝ (fun x => u x ^ 2) x) (ev i i_2) + f1 i_1 ((x i - RR i_1).ofLp i_2) ‖x i - RR i_1‖ * u x ^ 2)) (∑ i, ∑ i ∈ range 7, ∑ i, 0)
  refine le_trans (by simp) ((((HI.mk (i2 h.continuous s) n).mul (16*mu-QQ/2+nuc)).le ((Eh h s).add (I.mul (1/2))) ?_).trans (by simp))
  --> ⊢ ∀ᵐ (x : Cf), (16 * mu - QQ / 2 + nuc) * u x ^ 2 ≤ KK u x + VV x * u x ^ 2 + 1 / 2 * ∑ i, ∑ i_1 ∈ range 7, ∑ i_2, (f0 i_1 ((x i - RR i_1).ofLp i_2) ‖x i - RR i_1‖ * (fderiv ℝ (fun x => u x ^ 2) x) (ev i i_2) + f1 i_1 ((x i - RR i_1).ofLp i_2) ‖x i - RR i_1‖ * u x ^ 2)
  filter_upwards [ae_all_iff.2 fun i => ae_all_iff.2 fun c => ae1 i (RR c),ae_all_iff.2 fun i => ae_all_iff.2 (ae2 i)] with x p q
  --> x : Cf;  p : ∀ (i : Fin 16) (i_1 : ℕ), 0 < ‖x i - RR i_1‖
  --> q : ∀ (i i_1 : Fin 16), i ≠ i_1 → 0 < ‖x i - x i_1‖
  choose l a b using fun i => L (x i) (p i)
  --> l : Fin 16 → ℕ;  a : ∀ (i : Fin 16), l i < 56;  b : ∀ (i : Fin 16), mu ≤ loc (l i) (x i)
  have o := mul_le_mul_of_nonneg_right (ons F x l a q) (sq_nonneg (u x))
  --> o : (∑ i, (∑ c ∈ range 7, HH c (l i) ‖x i - RR c‖ - se (l i)) - QQ / 2) * u x ^ 2 ≤ (∑ i, ∑ j < i, 1 / ‖x i - x j‖) * u x ^ 2
  have m := mul_le_mul_of_nonneg_right (sum_le_sum (s:=univ) fun i _ => b i) (sq_nonneg (u x))
  --> m : (∑ i, mu) * u x ^ 2 ≤ (∑ i, loc (l i) (x i)) * u x ^ 2
  have k (i) : 0 ≤ ∑ k, fderiv ℝ u x (ev i k)^2/2+(∑ c ∈ range 7, ∑ k, f0 c ((x i-RR c) k) ‖x i-RR c‖*fderiv ℝ (fun x => u x^2) x (ev i k))/2+‖∑ c ∈ range 7, fld c (x i)‖^2/2*u x^2 := by
    have e (k) : ∑ c ∈ range 7, f0 c ((x i-RR c) k) ‖x i-RR c‖ = (∑ c ∈ range 7, fld c (x i)) k := by
      simp [fld,f0,div_mul_eq_mul_div,mul_div_assoc]
    rw [sum_comm,((smd h x).pow 2).fderiv]; simp only [← sum_mul,e]
    --> ⊢ 0 ≤ … + (∑ x_1, (∑ c ∈ range 7, fld c (x i)).ofLp x_1 * ((2 • u x ^ (2 - 1)) • fderiv ℝ u x) (ev i x_1)) / 2 + …
    generalize ∑ c ∈ range 7, fld c (x i) = v
    --> v : Space  ⊢ 0 ≤ … + (∑ x_1, v.ofLp x_1 * …) / 2 + ‖v‖ ^ 2 / 2 * u x ^ 2
    have t (k) := sq_nonneg (fderiv ℝ u x (ev i k)+v k*u x)
    --> t : ∀ (k : Fin 3), 0 ≤ ((fderiv ℝ u x) (ev i k) + v.ofLp k * u x) ^ 2
    simp [n2,nm,Fin.sum_univ_three]; /-> ⊢ 0 ≤ (fderiv ℝ u x) (ev i 0) ^ 2 / 2 + (fderiv ℝ u x) (ev i 1) ^ 2 / 2 + (fderiv ℝ u x) (ev i 2) ^ 2 / 2 + (v.ofLp 0 * (2 * u x * (fderiv ℝ u x) (ev i 0)) + v.ofLp 1 * (2 * u x * (fderiv ℝ u x) (ev i 1)) + v.ofLp 2 * (2 * u x * (fderiv ℝ u x) (ev i 2))) / 2 + (v.ofLp 0 * v.ofLp 0 + v.ofLp 1 * v.ofLp 1 + v.ofLp 2 * v.ofLp 2) / 2 * u x ^ 2 -/ linarith [t 0,t 1,t 2]
  have K := sum_nonneg (s:=univ) fun i _ => k i
  --> K : 0 ≤ ∑ i, (∑ k, (fderiv ℝ u x) (ev i k) ^ 2 / 2 + (∑ c ∈ range 7, ∑ k, f0 c ((x i - RR c).ofLp k) ‖x i - RR c‖ * (fderiv ℝ (fun x => u x ^ 2) x) (ev i k)) / 2 + ‖∑ c ∈ range 7, fld c (x i)‖ ^ 2 / 2 * u x ^ 2)
  simp only [KK,VV,loc,sum_add_distrib,dv _ _ (p _ _),sub_div,sum_sub_distrib,mul_one_div,← sum_mul,← mul_sum,← sum_div,sum_const,card_univ,Fintype.card_fin,nsmul_eq_mul,Nat.cast_ofNat] at K m o ⊢
  --> K : 0 ≤ (∑ i, ∑ i_1, (fderiv ℝ u x) (ev i i_1) ^ 2) / 2 + (∑ i, ∑ x_1 ∈ range 7, ∑ x_2, f0 x_1 ((x i - RR x_1).ofLp x_2) ‖x i - RR x_1‖ * (fderiv ℝ (fun x => u x ^ 2) x) (ev i x_2)) / 2 + (∑ i, ‖∑ c ∈ range 7, fld c (x i)‖ ^ 2) / 2 * u x ^ 2
  --> m : 16 * mu * u x ^ 2 ≤ (∑ x_1, ∑ x_2 ∈ range 7, HH x_2 (l x_1) ‖x x_1 - RR x_2‖ + ∑ x_1, ∑ x_2 ∈ range 7, DD x_2 ‖x x_1 - RR x_2‖ + (∑ x_1, ∑ x_2 ∈ range 7, AA x_2 ‖x x_1 - RR x_2‖ / ‖x x_1 - RR x_2‖ - ∑ x_1, ∑ x_2 ∈ range 7, Z x_2 / ‖x x_1 - RR x_2‖) - (∑ i, ‖∑ c ∈ range 7, fld c (x i)‖ ^ 2) / 2 - ∑ x, se (l x)) * u x ^ 2
  --> o : (∑ x_1, ∑ c ∈ range 7, HH c (l x_1) ‖x x_1 - RR c‖ - ∑ x, se (l x) - QQ / 2) * u x ^ 2 ≤ …
  --> ⊢ (long)
  linarith
end
noncomputable section
open MeasureTheory Real Numerics Finset
lemma mml {w a b x : ℝ} (h : x ≤ a) (k : b ≤ x) : mm w a b  ≤  w*x := by
  rcases le_total 0 w with p|p
  --> p : 0 ≤ w
  · exact (min_le_right _ _).trans (by nlinarith)
  --> p : w ≤ 0
  · exact (min_le_left _ _).trans (by nlinarith)
lemma ALl (c s) {a b r} (h : a ≤ r) (k : r ≤ b) : AL c s a b  ≤  s*AA c r := by
  simp only [AA,mul_sum,← mul_assoc]
  --> ⊢ AL c s a b ≤ ∑ x ∈ range 24, s * kw c x * max (kt c x - r) 0 ^ 2
  exact sum_le_sum fun _ _ => mml (by gcongr) (by gcongr)
def UU (c l : ℕ) (r : ℝ) := HH c l r+DD c r+(AA c r-Z c)/r-AA c r^2/2
def FF (c l : ℕ) (r : ℝ) := if l<56 then UU c l r else if l=56 then 1*AA c r else -1*AA c r
section
variable (F : Facts) {c : ℕ} (hc : c<7) (l : ℕ) {r : ℝ} (p : 0<r)
include F hc p
lemma farl (h : 17 ≤ r) : far c ≤ UU c l r := by
  have e (k) (m : k ∈ range 24) : max (kt c k-r) 0=0 := max_eq_right (by linarith [(F.2.2.2.1 c hc k (mem_range.1 m)).2])
  have a : AA c r=0 := sum_eq_zero fun k m => by simp [e k m]
  have d : DD c r=0 := sum_eq_zero fun k m => by simp [e k m]
  have t : ∑ k ∈ range 12, mm (qq c k) (1/17) 0  ≤  HH c l r := sum_le_sum fun _ _ => mml ((Jle _ p).trans (by gcongr)) (J0 _ _)
  have z : Z c/r ≤ Z c/17 := by unfold Z; /-> ⊢ ↑(if c = 0 then 5 else if c = 1 then 7 else 1) / r ≤ ↑(if c = 0 then 5 else if c = 1 then 7 else 1) / 17 -/ gcongr
  simp only [far,UU,a,d,zero_sub,neg_div]; /-> ⊢ ∑ k ∈ range 12, mm (qq c k) (1 / 17) 0 - Z c / 17 ≤ HH c l r + 0 + -(Z c / r) - 0 ^ 2 / 2 -/ linarith
lemma FLl {a b} (o : 0 ≤ a) (h : a ≤ r) (k : r ≤ b) : FL c l a b ≤ FF c l r := by
  have u := ALl c 1 h k
  --> u : AL c 1 a b ≤ 1 * AA c r
  have v := ALl c (-1) h k
  --> v : AL c (-1) a b ≤ -1 * AA c r
  unfold FL FF; split_ifs with L q
  --> L : l < 56;  q : 17 ≤ a  ⊢ far c ≤ UU c l r
  · exact farl F hc l p (q.trans h)
  rotate_left; exact u; /-> L : ¬l < 56;  h✝ : ¬l = 56  ⊢ AL c (-1) a b ≤ -1 * AA c r -/ exact v
  --> L : l < 56;  q : ¬17 ≤ a  ⊢ UL c l a b ≤ UU c l r
  have H : HL c l a b ≤ HH c l r := sum_le_sum fun j m => by
    --> j : ℕ;  m : j ∈ range 12
    --> ⊢ mm (qq c j) (JJ (lv l + qb c j) (a ^ 2)) (JJ (lv l + qb c j) (b ^ 2)) ≤ qq c j * J (lv l + qb c j) r
    simp only [JJe (add_pos (F.2.1 l L) (F.2.2.1 c hc j (mem_range.1 m)))]
    --> ⊢ mm (qq c j) (J (lv l + qb c j) a) (J (lv l + qb c j) b) ≤ qq c j * J (lv l + qb c j) r
    exact mml (Jm _ o h) (Jm _ p.le k)
  have D : DL c a b ≤ DD c r := sum_le_sum fun _ _ => mml (by gcongr) (by gcongr)
  have C : CL c (AL c 1 a b-Z c) a b ≤ (AA c r-Z c)/r := by
    unfold CL; split_ifs with z
    --> z : 0 < a  ⊢ mm (AL c 1 a b - Z c) (1 / a) (1 / b) ≤ (AA c r - Z c) / r
    · refine (mml (x:=1/r) (by gcongr) (by gcongr)).trans ?_
      --> ⊢ (AL c 1 a b - Z c) * (1 / r) ≤ (AA c r - Z c) / r
      rw [mul_one_div]; gcongr; /-> ⊢ AL c 1 a b ≤ AA c r -/ linarith
    --> z : ¬0 < a  ⊢ A0 c / b - ∑ k ∈ range 24, 2 * |kw c k| * kt c k ≤ (AA c r - Z c) / r
    · have z := F.2.2.2.2.2.2.2.1 c hc
      --> z : 0 ≤ A0 c
      have t : ∑ j ∈ range 24, (kw c j*kt c j^2-2*|kw c j| *kt c j*r) ≤ AA c r := sum_le_sum fun j m => by
        --> j : ℕ;  m : j ∈ range 24
        --> ⊢ kw c j * kt c j ^ 2 - 2 * |kw c j| * kt c j * r ≤ kw c j * max (kt c j - r) 0 ^ 2
        have t := (F.2.2.2.1 c hc j (mem_range.1 m)).1
        --> t : 0 ≤ kt c j
        have e : 0 ≤ kt c j^2-max (kt c j-r) 0^2 ∧ kt c j^2-max (kt c j-r) 0^2 ≤ 2*kt c j*r := by
          rcases max_cases (kt c j-r) 0 with ⟨e,f⟩|⟨e,f⟩ <;> rw [e] <;> constructor <;> nlinarith only [t,f,p]
        nlinarith only [e.1,e.2,abs_nonneg (kw c j),le_abs_self (kw c j)]
      rw [sum_sub_distrib,← sum_mul] at t
      --> t : ∑ x ∈ range 24, kw c x * kt c x ^ 2 - (∑ i ∈ range 24, 2 * |kw c i| * kt c i) * r ≤ AA c r
      refine (sub_le_sub_right (show A0 c/b ≤ A0 c/r by gcongr) _).trans ?_
      --> ⊢ A0 c / r - ∑ k ∈ range 24, 2 * |kw c k| * kt c k ≤ (AA c r - Z c) / r
      rw [le_div_iff₀ p,sub_mul,div_mul_cancel₀ _ p.ne',A0]; /-> ⊢ ∑ k ∈ range 24, kw c k * kt c k ^ 2 - Z c - (∑ k ∈ range 24, 2 * |kw c k| * kt c k) * r ≤ AA c r - Z c -/ linarith
  have s : AA c r^2 ≤ min (AL c 1 a b) (AL c (-1) a b)^2 := by
    nlinarith only [(min_le_left _ (AL c (-1) a b)).trans u,(min_le_right (AL c 1 a b) _).trans v]
  simp only [UL,UU]; /-> ⊢ HL c l a b + DL c a b + CL c (AL c 1 a b - Z c) a b - min (AL c 1 a b) (AL c (-1) a b) ^ 2 / 2 ≤ HH c l r + DD c r + (AA c r - Z c) / r - AA c r ^ 2 / 2 -/ linarith
lemma bisl (n) {a b} (o : 0 ≤ a) (h : a ≤ r) (k : r ≤ b) : bis n c l a b ≤ FF c l r := by
  induction n generalizing a b with
  --> ⊢ bis 0 c l a b ≤ FF c l r
  | zero => rw [bis,if_pos rfl]; /-> ⊢ FL c l a b ≤ FF c l r -/ exact FLl F hc l p o h k
  | succ n I =>
    --> I : ∀ {a b : ℝ}, 0 ≤ a → a ≤ r → r ≤ b → bis n c l a b ≤ FF c l r  ⊢ bis (n + 1) c l a b ≤ FF c l r
    rw [bis,if_neg (by omega)]
    --> ⊢ min (bis (n + 1 - 1) c l a ((a + b) / 2)) (bis (n + 1 - 1) c l ((a + b) / 2) b) ≤ FF c l r
    rcases le_total r ((a+b)/2) with t|t
    --> t : r ≤ (a + b) / 2
    · exact (min_le_left _ _).trans (I o h t)
    --> t : (a + b) / 2 ≤ r
    · exact (min_le_right _ _).trans (I (by linarith) t k)
lemma scanl (n i : ℕ) (h : i ≤ 512*r) (k : 512*r ≤ i+n+1) : scan n c l i ≤ FF c l r := by
  have T (i : ℕ) (h : i ≤ 512*r) (k : 512*r ≤ i+1) : TB l c i ≤ FF c l r := bisl F hc l p _ (by positivity) (by linarith) (by linarith)
  induction n generalizing i with
  --> k : 512 * r ≤ ↑i + ↑0 + 1  ⊢ scan 0 c l i ≤ FF c l r
  | zero => rw [scan,if_pos rfl]; /-> ⊢ TB l c i ≤ FF c l r -/ exact T i h (by simpa using k)
  | succ n I =>
    --> I : ∀ (i : ℕ), ↑i ≤ 512 * r → 512 * r ≤ ↑i + ↑n + 1 → scan n c l i ≤ FF c l r
    --> k : 512 * r ≤ ↑i + ↑(n + 1) + 1  ⊢ scan (n + 1) c l i ≤ FF c l r
    rw [scan,if_neg (by omega)]
    --> ⊢ min (TB l c i) (scan (n + 1 - 1) c l (i + 1)) ≤ FF c l r
    rcases le_total (512*r) (i+1) with t|t
    --> t : 512 * r ≤ ↑i + 1
    · exact (min_le_left _ _).trans (T i h t)
    --> t : ↑i + 1 ≤ 512 * r
    · exact (min_le_right _ _).trans (I _ (by simpa using t) (by push_cast at *; /-> k : 512 * r ≤ ↑i + (↑n + 1) + 1  ⊢ 512 * r ≤ ↑i + 1 + ↑n + 1 -/ linarith))
end
lemma fl1 (k n : ℕ) {x y : ℝ} (h : n ≤ y) (p : x ≤ y) : fl k n x ≤ y := by
  induction k generalizing n with
  --> ⊢ ↑(fl 0 n x) ≤ y
  | zero => rwa [fl,if_pos rfl]
  --> I : ∀ (n : ℕ), ↑n ≤ y → ↑(fl k n x) ≤ y  ⊢ ↑(fl (k + 1) n x) ≤ y
  | succ k I => rw [fl,if_neg (by omega)]; split_ifs with t; /-> t : ↑(n + 2 ^ (k + 1 - 1)) ≤ x  ⊢ ↑(fl (k + 1 - 1) (n + 2 ^ (k + 1 - 1)) x) ≤ y -/ exacts [I _ (t.trans p),I _ h]
lemma fl2 (k n : ℕ) {x : ℝ} (h : x ≤ n+2^k) : x ≤ fl k n x+1 := by
  induction k generalizing n with
  --> h : x ≤ ↑n + 2 ^ 0  ⊢ x ≤ ↑(fl 0 n x) + 1
  | zero => rw [fl]; /-> ⊢ x ≤ ↑(if 0 = 0 then n else if ↑(n + 2 ^ (0 - 1)) ≤ x then fl (0 - 1) (n + 2 ^ (0 - 1)) x else fl (0 - 1) n x) + 1 -/ simpa using h
  | succ k I =>
    --> I : ∀ (n : ℕ), x ≤ ↑n + 2 ^ k → x ≤ ↑(fl k n x) + 1;  h : x ≤ ↑n + 2 ^ (k + 1)
    --> ⊢ x ≤ ↑(fl (k + 1) n x) + 1
    rw [fl,if_neg (by omega),Nat.add_sub_cancel]; /-> ⊢ x ≤ ↑(if ↑(n + 2 ^ k) ≤ x then fl k (n + 2 ^ k) x else fl k n x) + 1 -/ split_ifs with t <;> apply I <;> push_cast at * <;> linarith [pow_succ (2:ℝ) k]
lemma verr (y z : Space) {A u v h : ℝ} (p : 0<‖y‖) (k : ‖y-z‖ ≤ h) (a : u ≤ A) (b : v ≤  -A) : ‖(A/‖y‖)•y-pf u v ‖z‖ h•z‖ ≤ ef u v ‖z‖ h := by
  have e : (A/‖y‖)•y-pf u v ‖z‖ h•z = (A-(u-v)/2)•((1/‖y‖)•y)+((u-v)/2)•((1/‖y‖)•y-(if 1.5*h<‖z‖ then 1/‖z‖ else 0)•z) := by unfold pf; /-> ⊢ (A / ‖y‖) • y - ((u - v) / 2 * if 1.5 * h < ‖z‖ then 1 / ‖z‖ else 0) • z = … -/ module
  have N (y : Space) (p : 0<‖y‖) : ‖(1/‖y‖)•y‖=1 := by simp [norm_smul,p.ne']
  rw [e]; refine norm_add_le_of_le ?_ ?_
  --> ⊢ ‖(A - (u - v) / 2) • (1 / ‖y‖) • y‖ ≤ -(u + v) / 2
  · rw [norm_smul,N y p,mul_one]; /-> ⊢ ‖A - (u - v) / 2‖ ≤ -(u + v) / 2 -/ exact abs_le.2 ⟨by linarith,by linarith⟩
  --> ⊢ ‖((u - v) / 2) • ((1 / ‖y‖) • y - (if 1.5 * h < ‖z‖ then 1 / ‖z‖ else 0) • z)‖ ≤ |(u - v) / 2| * if 1.5 * h < ‖z‖ then h / √(‖z‖ * (‖z‖ - h)) else 1
  rw [norm_smul]; refine mul_le_mul_of_nonneg_left ?_ (abs_nonneg _)
  --> ⊢ ‖(1 / ‖y‖) • y - …‖ ≤ …
  split_ifs with t
  swap; /-> t : ¬1.5 * h < ‖z‖  ⊢ ‖(1 / ‖y‖) • y - 0 • z‖ ≤ 1 -/ rw [zero_smul,sub_zero,N y p]
  --> t : 1.5 * h < ‖z‖  ⊢ ‖(1 / ‖y‖) • y - (1 / ‖z‖) • z‖ ≤ h / √(‖z‖ * (‖z‖ - h))
  have h0 := (norm_nonneg _).trans k
  --> h0 : 0 ≤ h
  have q : 0<‖z‖ := by linarith
  have r : 0<‖z‖-h := by linarith
  have s : ‖z‖-h ≤ ‖y‖ := by linarith [norm_sub_norm_le z y,norm_sub_rev z y]
  refine le_of_sq_le_sq ?_ (by positivity)
  --> ⊢ ‖(1 / ‖y‖) • y - (1 / ‖z‖) • z‖ ^ 2 ≤ (h / √(‖z‖ * (‖z‖ - h))) ^ 2
  rw [div_pow,sq_sqrt (by positivity)]
  --> ⊢ ‖(1 / ‖y‖) • y - (1 / ‖z‖) • z‖ ^ 2 ≤ h ^ 2 / (‖z‖ * (‖z‖ - h))
  calc _ = (‖y-z‖^2-(‖y‖-‖z‖)^2)/(‖z‖*‖y‖) := by
        rw [norm_sub_sq_real,norm_sub_sq_real,N y p,N z q,real_inner_smul_left,real_inner_smul_right]; field_simp; /-> ⊢ ‖y‖ * ‖z‖ - 2 * inner ℝ y z + ‖y‖ * ‖z‖ = ‖y‖ ^ 2 - 2 * inner ℝ y z + ‖z‖ ^ 2 - (‖y‖ - ‖z‖) ^ 2 -/ ring
    _  ≤  _ := by gcongr; /-> ⊢ ‖y - z‖ ^ 2 - (‖y‖ - ‖z‖) ^ 2 ≤ h ^ 2 -/ nlinarith only [k,norm_nonneg (y-z),sq_nonneg (‖y‖-‖z‖)]
lemma cross (s : Finset ℕ) (a m : ℕ → Space) (e : ℕ → ℝ) (h : ∀ c ∈ s, ‖a c-m c‖ ≤ e c) : ‖∑ c ∈ s, a c‖^2-∑ c ∈ s, ‖a c‖^2  ≤  ‖∑ c ∈ s, m c‖^2+∑ c ∈ s, (e c*(2*√(‖∑ d ∈ s, m d-m c‖^2+0.0000000001)+(∑ d ∈ s, e d-e c))-‖m c‖^2) := by
  rw [← real_inner_self_eq_norm_sq (∑ c ∈ s, a c),← real_inner_self_eq_norm_sq (∑ c ∈ s, m c)]
  --> ⊢ inner ℝ (∑ c ∈ s, a c) (∑ c ∈ s, a c) - ∑ c ∈ s, ‖a c‖ ^ 2 ≤ inner ℝ (∑ c ∈ s, m c) (∑ c ∈ s, m c) + …
  set A := ∑ c ∈ s, a c with hA
  --> ⊢ inner ℝ A A - ∑ c ∈ s, ‖a c‖ ^ 2 ≤ …
  set M := ∑ c ∈ s, m c with hM
  --> ⊢ inner ℝ A A - ∑ c ∈ s, ‖a c‖ ^ 2 ≤ inner ℝ M M + ∑ c ∈ s, (e c * (2 * √(‖M - m c‖ ^ 2 + 1e-10) + (∑ d ∈ s, e d - e c)) - ‖m c‖ ^ 2)
  have t : ∑ c ∈ s, (inner ℝ (a c-m c) (A+M)-‖a c‖^2)  ≤  ∑ c ∈ s, (e c*(2*√(‖M-m c‖^2+0.0000000001)+(∑ d ∈ s, e d-e c))-‖m c‖^2) := sum_le_sum fun c k => by
    --> c : ℕ;  k : c ∈ s  ⊢ inner ℝ (a c - m c) (A + M) - ‖a c‖ ^ 2 ≤ … - ‖m c‖ ^ 2
    have u := norm_sum_le_of_le (s.erase c) fun d k => h d (mem_of_mem_erase k)
    --> u : ‖∑ b ∈ s.erase c, (a b - m b)‖ ≤ ∑ b ∈ s.erase c, e b
    rw [sum_erase_eq_sub k,sum_erase_eq_sub k,sum_sub_distrib,← hA,← hM] at u
    --> u : ‖A - M - (a c - m c)‖ ≤ ∑ x ∈ s, e x - e c
    have v : ‖M-m c‖ ≤ √(‖M-m c‖^2+0.0000000001) := le_sqrt_of_sq_le (by linarith)
    have w := (real_inner_le_norm _ _).trans (mul_le_mul (h c k) (norm_add_le_of_le (norm_add_le_of_le v v) u) (norm_nonneg _) ((norm_nonneg _).trans (h c k)))
    --> w : inner ℝ (a c - m c) (M - m c + (M - m c) + (A - M - (a c - m c))) ≤ e c * (√(‖M - m c‖ ^ 2 + 1e-10) + √(‖M - m c‖ ^ 2 + 1e-10) + (∑ x ∈ s, e x - e c))
    simp only [inner_sub_left,inner_sub_right,inner_add_right,real_inner_self_eq_norm_sq] at w ⊢
    --> w : inner ℝ (a c) M - inner ℝ (m c) M - (inner ℝ (a c) (m c) - ‖m c‖ ^ 2) + (inner ℝ (a c) M - inner ℝ (m c) M - (inner ℝ (a c) (m c) - ‖m c‖ ^ 2)) + (inner ℝ (a c) A - inner ℝ (m c) A - (inner ℝ (a c) M - inner ℝ (m c) M) - (‖a c‖ ^ 2 - inner ℝ (m c) (a c) - (inner ℝ (a c) (m c) - ‖m c‖ ^ 2))) ≤ …
    --> ⊢ inner ℝ (a c) A - inner ℝ (m c) A + (inner ℝ (a c) M - inner ℝ (m c) M) - ‖a c‖ ^ 2 ≤ …
    linarith [real_inner_comm (a c) (m c)]
  rw [sum_sub_distrib,← sum_inner,sum_sub_distrib,← hA,← hM] at t
  --> t : inner ℝ (A - M) (A + M) - ∑ x ∈ s, ‖a x‖ ^ 2 ≤ …
  simp only [inner_sub_left,inner_add_right] at t
  --> t : inner ℝ A A - inner ℝ M A + (inner ℝ A M - inner ℝ M M) - ∑ x ∈ s, ‖a x‖ ^ 2 ≤ …
  linarith [real_inner_comm A M]
section
variable (F : Facts) (x : Space) (p : ∀ c, 0<‖x-RR c‖)
include p
lemma loce (l) : loc l x = ∑ c ∈ range 7, UU c l ‖x-RR c‖-(‖∑ c ∈ range 7, fld c x‖^2-∑ c ∈ range 7, ‖fld c x‖^2)/2-se l := by
  have e (c) : ‖fld c x‖^2=AA c ‖x-RR c‖^2 := by simp [fld,norm_smul,(p c).ne']
  simp only [loc,UU,e,sum_sub_distrib,← sum_div]; /-> ⊢ ∑ c ∈ range 7, (HH c l ‖x - RR c‖ + DD c ‖x - RR c‖ + (AA c ‖x - RR c‖ - Z c) / ‖x - RR c‖) - ‖∑ c ∈ range 7, fld c x‖ ^ 2 / 2 - se l = ∑ c ∈ range 7, (HH c l ‖x - RR c‖ + DD c ‖x - RR c‖ + (AA c ‖x - RR c‖ - Z c) / ‖x - RR c‖) - (∑ i ∈ range 7, AA i ‖x - RR i‖ ^ 2) / 2 - (‖∑ c ∈ range 7, fld c x‖ ^ 2 - ∑ i ∈ range 7, AA i ‖x - RR i‖ ^ 2) / 2 - se l -/ ring
include F
lemma celll {l} (L : l<56) (z : Space) {h} (k : ‖x-z‖ ≤ h) (m : mu ≤ cell l (z 0) (z 1) (z 2) h) : mu ≤ loc l x := by
  have d (c) : √(nm (z 0-R0 c) (z 1-R1 c) (z 2-R2 c))=‖z-RR c‖ := by rw [n1]; /-> ⊢ … = √(nm ((z - RR c).ofLp 0) ((z - RR c).ofLp 1) ((z - RR c).ofLp 2)) -/ rfl
  obtain ⟨S,e⟩ : ∃ S : ℕ → ℕ → ℝ, ∀ c l, scan (fl 15 0 (512*(‖z-RR c‖+h))-fl 15 0 (512*(‖z-RR c‖-h))) c l (fl 15 0 (512*(‖z-RR c‖-h)))=S c l := ⟨_,fun _ _ => rfl⟩
  simp only [cell,d,e] at m
  split_ifs at m with t
  swap; /-> t : ¬(∑ x ∈ range 7, if ‖z - RR x‖ + h ≤ 64 then 0 else 1) = 0;  m : mu ≤ mu - 1 -/ linarith
  --> t : (∑ x ∈ range 7, if ‖z - RR x‖ + h ≤ 64 then 0 else 1) = 0
  have K (c) : ‖x-RR c-(z-RR c)‖ ≤ h := by simpa using k
  have s (c) (hc : c ∈ range 7) (l) : S c l ≤ FF c l ‖x-RR c‖ := by
    have u : ‖z-RR c‖+h ≤ 64 := by simpa using sum_eq_zero_iff.1 t c hc
    have v := abs_le.1 ((abs_norm_sub_norm_le _ _).trans (K c))
    --> v : -h ≤ ‖x - RR c‖ - ‖z - RR c‖ ∧ ‖x - RR c‖ - ‖z - RR c‖ ≤ h
    rw [← e]; refine scanl F (mem_range.1 hc) l (p c) _ _ (fl1 _ _ (by simp) (by linarith)) ?_
    --> ⊢ 512 * ‖x - RR c‖ ≤ ↑(fl 15 0 (512 * (‖z - RR c‖ - h))) + ↑(fl 15 0 (512 * (‖z - RR c‖ + h)) - fl 15 0 (512 * (‖z - RR c‖ - h))) + 1
    refine le_trans (by linarith) ((fl2 15 0 (x:=512*(‖z-RR c‖+h)) (by push_cast; linarith)).trans ?_)
    --> ⊢ ↑(fl 15 0 (512 * (‖z - RR c‖ + h))) + 1 ≤ …
    norm_cast; /-> ⊢ fl 15 0 (512 * (‖z - RR c‖ + h)) + 1 ≤ fl 15 0 (512 * (‖z - RR c‖ - h)) + … + 1 -/ omega
  have C := cross (range 7) (fun c => fld c x) _ _ fun c hc => verr _ _ (u:=S c 56) (v:=S c 57) (p c) (K c) (by simpa [FF] using s c hc 56) (by simpa [FF] using s c hc 57)
  have U := sum_le_sum fun c hc => s c hc l
  --> U : ∑ i ∈ range 7, S i l ≤ ∑ i ∈ range 7, FF i l ‖x - RR i‖
  simp only [FF,if_pos L] at U
  --> U : ∑ i ∈ range 7, S i l ≤ ∑ i ∈ range 7, UU i l ‖x - RR i‖
  rw [loce x p]
  --> ⊢ mu ≤ ∑ c ∈ range 7, UU c l ‖x - RR c‖ - (‖∑ c ∈ range 7, fld c x‖ ^ 2 - ∑ c ∈ range 7, ‖fld c x‖ ^ 2) / 2 - se l
  refine m.trans (sub_le_sub_right (sub_le_sub U (div_le_div_of_nonneg_right (C.trans_eq ?_) two_pos.le)) _)
  simp only [norm_smul,mul_pow,norm_eq_abs,sq_abs]
  simp [n2,RR,Matrix.vecHead,Matrix.vecTail]
lemma treel (n) (a b c w : ℝ) (A : |x 0-a| ≤ w) (B : |x 1-b| ≤ w) (C : |x 2-c| ≤ w) (t : tree n a b c w=0) : ∃ l<56, mu ≤ loc l x := by
  induction n using Nat.strong_induction_on generalizing a b c w with | _ n I =>
  --> I : ∀ m < n, ∀ (a b c w : ℝ), |x.ofLp 0 - a| ≤ w → |x.ofLp 1 - b| ≤ w → |x.ofLp 2 - c| ≤ w → tree m a b c w = 0 → ∃ l < 56, mu ≤ loc l x
  rw [tree] at t; split_ifs at t with m z
  --> m : mu ≤ cell (lev a b c) a b c (1.7321 * w);  t : 0 = 0
  · have L : lev a b c<56 := Nat.mod_lt _ (by norm_num)
    have w0 := (abs_nonneg _).trans A
    --> w0 : 0 ≤ w
    refine ⟨_,L,celll F x p L !₂[a,b,c] (h:=1.7321*w) (le_of_sq_le_sq ?_ (by positivity)) m⟩
    --> ⊢ ‖x - !₂[a, b, c]‖ ^ 2 ≤ (1.7321 * w) ^ 2
    have q {y : ℝ} (h : |y| ≤ w) : y^2 ≤ w^2 := sq_le_sq' (abs_le.1 h).1 (abs_le.1 h).2
    simp [n2,nm]; /-> ⊢ (x.ofLp 0 - a) * (x.ofLp 0 - a) + (x.ofLp 1 - b) * (x.ofLp 1 - b) + (x.ofLp 2 - c) * (x.ofLp 2 - c) ≤ (1.7321 * w) ^ 2 -/ linarith [q A,q B,q C,sq_nonneg w]
  --> m : ¬mu ≤ cell (lev a b c) a b c (1.7321 * w);  z : ¬n = 0
  --> t : ∑ a_1 ∈ range 2, ∑ b_1 ∈ range 2, ∑ c_1 ∈ range 2, tree (n - 1) (a + (↑a_1 - 1 / 2) * w) (b + (↑b_1 - 1 / 2) * w) (c + (↑c_1 - 1 / 2) * w) (w / 2) = 0
  have q {y a : ℝ} (h : |y-a| ≤ w) : ∃ i ∈ range 2, |y-(a+((i:ℕ)-1/2)*w)| ≤ w/2 := by
    simp only [abs_le] at h ⊢
    --> h : -w ≤ y - a ∧ y - a ≤ w
    --> ⊢ ∃ i ∈ range 2, -(w / 2) ≤ y - (a + (↑i - 1 / 2) * w) ∧ y - (a + (↑i - 1 / 2) * w) ≤ w / 2
    rcases le_total y a with k|k
    --> k : y ≤ a
    · refine ⟨0,by simp,?_,?_⟩ <;> push_cast <;> linarith
    --> k : a ≤ y
    · refine ⟨1,by simp,?_,?_⟩ <;> push_cast <;> linarith
  obtain ⟨i,hi,A⟩ := q A
  --> i : ℕ;  hi : i ∈ range 2;  A : |x.ofLp 0 - (a + (↑i - 1 / 2) * w)| ≤ w / 2
  obtain ⟨j,hj,B⟩ := q B
  --> j : ℕ;  hj : j ∈ range 2;  B : |x.ofLp 1 - (b + (↑j - 1 / 2) * w)| ≤ w / 2
  obtain ⟨k,hk,C⟩ := q C
  --> k : ℕ;  hk : k ∈ range 2;  C : |x.ofLp 2 - (c + (↑k - 1 / 2) * w)| ≤ w / 2
  simp only [sum_eq_zero_iff] at t
  --> t : ∀ i ∈ range 2, ∀ i_1 ∈ range 2, ∀ i_2 ∈ range 2, tree (n - 1) (a + (↑i - 1 / 2) * w) (b + (↑i_1 - 1 / 2) * w) (c + (↑i_2 - 1 / 2) * w) (w / 2) = 0
  exact I (n-1) (by omega) _ _ _ _ A B C (t i hi j hj k hk)
lemma locl : ∃ l<56, mu ≤ loc l x := by
  have ⟨f,t,_⟩ := F.2.2.2.2.2.2.2.2
  --> f : mu ≤ ∑ c ∈ range 7, far c - se 55
  --> t : ∀ c < 40, ∀ a < 40, ∀ b < 40, tree 14 (↑a - 19.5) (↑b - 19.5) (↑c - 19.5) (1 / 2) = 0
  --> right✝ : True
  by_cases h : ∀ k, |x k|<20
  --> h : ∀ (k : Fin 3), |x.ofLp k| < 20
  · have q (k) : ∃ i : ℕ, i<40 ∧ |x k-(i-19.5)| ≤ 1/2 := by
      have a := abs_lt.1 (h k)
      --> a : -20 < x.ofLp k ∧ x.ofLp k < 20
      have b : 0 ≤ x k+20 := by linarith
      exact ⟨⌊x k+20⌋₊,(Nat.floor_lt b).2 (by push_cast; linarith),abs_le.2 ⟨by linarith [Nat.floor_le b],by linarith [Nat.lt_floor_add_one (x k+20)]⟩⟩
    choose i a b using q
    --> i : Fin 3 → ℕ;  a : ∀ (k : Fin 3), i k < 40;  b : ∀ (k : Fin 3), |x.ofLp k - (↑(i k) - 19.5)| ≤ 1 / 2
    exact treel F x p _ _ _ _ _ (b 0) (b 1) (b 2) (t _ (a 2) _ (a 0) _ (a 1))
  --> h : ¬∀ (k : Fin 3), |x.ofLp k| < 20
  push Not at h
  --> h : ∃ k, 20 ≤ |x.ofLp k|
  obtain ⟨k,h⟩ := h
  --> k : Fin 3;  h : 20 ≤ |x.ofLp k|
  have r (c) : 17 ≤ ‖x-RR c‖ := by
    have a : |RR c k| ≤ 3 := by fin_cases k <;> simp [RR,R0,R1,R2] <;> split_ifs <;> norm_num [abs_le]
    have b : |x k-RR c k| ≤ ‖x-RR c‖ := PiLp.norm_apply_le (x-RR c) k
    linarith [abs_sub_abs_le_abs_sub (x k) (RR c k)]
  have z (c) (hc : c ∈ range 7) : fld c x=0 := by
    have : AA c ‖x-RR c‖=0 := sum_eq_zero fun j m => by
      --> j : ℕ;  m : j ∈ range 24  ⊢ kw c j * max (kt c j - ‖x - RR c‖) 0 ^ 2 = 0
      rw [max_eq_right (by linarith [r c,(F.2.2.2.1 c (mem_range.1 hc) j (mem_range.1 m)).2])]; /-> ⊢ kw c j * 0 ^ 2 = 0 -/ simp
    simp [fld,this]
  refine ⟨55,by norm_num,?_⟩
  --> ⊢ mu ≤ loc 55 x
  rw [loce x p,sum_eq_zero z,norm_zero]
  --> ⊢ mu ≤ ∑ c ∈ range 7, UU c 55 ‖x - RR c‖ - (0 ^ 2 - ∑ c ∈ range 7, ‖fld c x‖ ^ 2) / 2 - se 55
  linarith [sum_le_sum fun c hc => farl F (mem_range.1 hc) 55 (p c) (r c),sum_nonneg (s:=range 7) fun c _ => sq_nonneg ‖fld c x‖]
end
end
noncomputable section
open MeasureTheory Real Filter Topology Numerics Finset
lemma Vs (s : Equiv.Perm (Fin 16)) (x : Cf) : VV (x ∘ s)=VV x := by
  have t (x : Cf) := tri (fun i j => 1/‖x i-x j‖) fun i j => by rw [norm_sub_rev]
  --> t : ∀ (x : Cf), ∑ i, ∑ j < i, 1 / ‖x i - x j‖ = (∑ i, ∑ j, 1 / ‖x i - x j‖ - ∑ i, 1 / ‖x i - x i‖) / 2
  simp only [VV,sum_sub_distrib,t]
  --> ⊢ (∑ i, ∑ j, 1 / ‖(x ∘ ⇑s) i - (x ∘ ⇑s) j‖ - ∑ i, 1 / ‖(x ∘ ⇑s) i - (x ∘ ⇑s) i‖) / 2 - ∑ x_1, ∑ c ∈ range 7, Z c * (1 / ‖(x ∘ ⇑s) x_1 - RR c‖) + nuc = (∑ i, ∑ j, 1 / ‖x i - x j‖ - ∑ i, 1 / ‖x i - x i‖) / 2 - ∑ x_1, ∑ c ∈ range 7, Z c * (1 / ‖x x_1 - RR c‖) + nuc
  simp only [Function.comp,sub_self]
  --> ⊢ (∑ x_1, ∑ x_2, 1 / ‖x (s x_1) - x (s x_2)‖ - ∑ x, 1 / ‖0‖) / 2 - ∑ x_1, ∑ x_2 ∈ range 7, Z x_2 * (1 / ‖x (s x_1) - RR x_2‖) + nuc = (∑ i, ∑ j, 1 / ‖x i - x j‖ - ∑ x, 1 / ‖0‖) / 2 - … + nuc
  rw [Equiv.sum_comp s (fun i => ∑ c ∈ range 7, Z c*(1/‖x i-RR c‖)),Fintype.sum_equiv s _ (fun i => ∑ j, 1/‖x i-x j‖) fun i => Equiv.sum_comp s fun j => 1/‖x (s i)-x j‖]
lemma permi (s : Equiv.Perm (Fin 16)) : MeasurePreserving (fun x : Cf => x ∘ s) volume volume :=
  volume_preserving_arrowCongr' s.symm (MeasurableEquiv.refl Space) (.id _)
lemma Ks {u} (h : Sm u) (s : Equiv.Perm (Fin 16)) (x : Cf) : KK (fun x => u (x ∘ s)) x=KK u (x ∘ s) := by
  let L : Cf →L[ℝ] Cf := .pi fun i => .proj (s i)
  have d : HasFDerivAt (fun x : Cf => u (x ∘ s)) ((fderiv ℝ u (x ∘ s)).comp L) x := (smd h _).comp x L.hasFDerivAt
  have e (i k) : L (ev (s i) k)=ev i k := by funext j; /-> j : Fin 16  ⊢ L (ev (s i) k) j = ev i k j -/ simp [L,ev,Pi.single_apply]
  rw [KK,d.fderiv,← Equiv.sum_comp s]; /-> ⊢ ∑ i, ∑ k, (fderiv ℝ u (x ∘ ⇑s) ∘SL L) (ev (s i) k) ^ 2 / 2 = KK u (x ∘ ⇑s) -/ simp only [ContinuousLinearMap.comp_apply,e,KK]
section
variable {E : ℝ} (H : ∀ u, particles.IsState u → E≤particles.energy u)
include H
lemma up1 {u} (h : Sm u) (s : HasCompactSupport u) (y : ∀ (p : Equiv.Perm (Fin 16)) (x : Cf), u (x ∘ p)=u x) : E*(∫ x, u x^2)≤particles.energy u := by
  rcases (integral_nonneg (μ:=volume) (f:=fun x => u x^2) fun x => sq_nonneg (u x)).eq_or_lt with z|z
  --> z : 0 = ∫ (x : Cf), u x ^ 2
  · rw [← z,mul_zero]
    --> ⊢ 0 ≤ particles.energy u
    refine (Eh h s).pos (((integral_eq_zero_iff_of_nonneg (fun x => sq_nonneg (u x)) (i2 h.continuous s)).1 z.symm).mono fun x e => ?_)
    --> x : Cf;  e : (fun x => u x ^ 2) x = 0 x  ⊢ 0 ≤ KK u x + VV x * u x ^ 2
    rw [show u x^2=0 from e,mul_zero,KK]; /-> ⊢ 0 ≤ ∑ i, ∑ k, (fderiv ℝ u x) (ev i k) ^ 2 / 2 + 0 -/ positivity
  --> z : 0 < ∫ (x : Cf), u x ^ 2
  obtain ⟨c,e⟩ : ∃ c : ℝ, c^2=(∫ x, u x^2)⁻¹ := ⟨_,sq_sqrt (inv_pos.2 z).le⟩
  have t := H (fun x => c*u x) ⟨contDiff_const.mul h,s.mul_left,by simp only [particles,moving,vc]; simp [y],by simp only [mul_pow,integral_const_mul,e]; /-> ⊢ (∫ (x : Cf), u x ^ 2)⁻¹ * ∫ (a : Fin 16 → Space), u a ^ 2 = 1 -/ exact inv_mul_cancel₀ z.ne'⟩
  --> t : E ≤ particles.energy fun x => c * u x
  have k (x) : KK (fun x => c*u x) x+VV x*(c*u x)^2=c^2*(KK u x+VV x*u x^2) := by
    simp only [KK,((smd h x).const_mul c).fderiv,ContinuousLinearMap.smul_apply,smul_eq_mul,mul_pow,mul_div_assoc,← mul_sum]; /-> ⊢ c ^ 2 * ∑ i, ∑ i_1, (fderiv ℝ u x) (ev i i_1) ^ 2 / 2 + VV x * (c ^ 2 * u x ^ 2) = c ^ 2 * (∑ i, ∑ k, (fderiv ℝ u x) (ev i k) ^ 2 / 2 + VV x * u x ^ 2) -/ ring
  simp only [Ee,k,integral_const_mul,e] at t ⊢
  --> t : E ≤ (∫ (x : Cf), u x ^ 2)⁻¹ * ∫ (a : Cf), KK u a + VV a * u a ^ 2
  --> ⊢ E * ∫ (x : Cf), u x ^ 2 ≤ ∫ (x : Cf), KK u x + VV x * u x ^ 2
  rwa [le_inv_mul_iff₀' z] at t
lemma up2 {u} (h : Sm u) (s : HasCompactSupport u) : E*(∫ x, u x^2)≤particles.energy u := by
  obtain ⟨ft⟩ : Nonempty (Fintype (Equiv.Perm (Fin 16))) := ⟨inferInstance⟩
  let w (p : Equiv.Perm (Fin 16)) (x : Cf) := u (x ∘ p)
  have hw (p) : Sm (w p) := h.comp (contDiff_pi.2 fun i => contDiff_apply ℝ Space (p i))
  have sw (p) : HasCompactSupport (w p) := s.comp_homeomorph ⟨⟨fun x : Cf => x ∘ p,fun x => x ∘ p.symm,fun x => by simp [Function.comp_def],fun x => by simp [Function.comp_def]⟩,continuous_pi fun i => continuous_apply _,continuous_pi fun i => continuous_apply _⟩
  let S (x) := ∑ p, w p x^2
  have S0 (x) : 0≤S x := sum_nonneg fun _ _ => sq_nonneg _
  have hS : Sm S := ContDiff.sum fun p _ => (hw p).pow 2
  have sS : HasCompactSupport S := by
    have := Finset.sum_induction (s:=univ) (fun p x => w p x^2) HasCompactSupport (fun _ _ => .add) .zero fun p _ => cs2 (sw p)
    --> this : HasCompactSupport (∑ x, fun x_1 => w x x_1 ^ 2)
    rwa [Finset.sum_fn] at this
  have T := HI.sum univ fun p _ => ((Eh h s).sub ((HI.mk (i2 h.continuous s) rfl).mul E)).mp (permi p)
  --> T : HI volume (fun x => ∑ i, (KK u (x ∘ ⇑i) + VV (x ∘ ⇑i) * u (x ∘ ⇑i) ^ 2 - E * u (x ∘ ⇑i) ^ 2)) (∑ i, (particles.energy u - E * ∫ (x : Cf), u x ^ 2))
  let K (x) := ∑ p, KK (w p) x
  have iK : Integrable K := integrable_finsetSum _ fun p _ => Ki (hw p) (sw p)
  have iW : LI fun x => VV x-E := fun f c s => by
    --> f : Cf → ℝ;  c : Continuous f;  s : HasCompactSupport f
    --> ⊢ Integrable (fun x => (fun x => VV x - E) x * f x) volume
    simp only [sub_mul]; /-> ⊢ Integrable (fun x => VV x * f x - E * f x) volume -/ exact (liV f c s).sub ((c.integrable_of_hasCompactSupport s).const_mul E)
  let v (e : ℝ) (x) := √(S x+e^2)-e
  have hv (e) (p : 0<e) : Sm (v e) := ((hS.add contDiff_const).sqrt fun x => by have := S0 x; positivity).sub contDiff_const
  have sv (e) (p : 0<e) : HasCompactSupport (v e) := sS.comp_left (g:=fun t => √(t+e^2)-e) (by simp [p.le])
  have iv (e p) := iW (fun x => v e x^2) ((hv e p).continuous.pow 2) (cs2 (sv e p))
  --> iv : ∀ (e : ℝ), 0 < e → Integrable (fun x => (fun x => VV x - E) x * v e x ^ 2) volume
  have iS := iW S hS.continuous sS
  --> iS : Integrable (fun x => (fun x => VV x - E) x * S x) volume
  have P (e) (p : 0<e) : 0≤(∫ x, K x)+∫ x, (VV x-E)*v e x^2 := by
    have a := up1 H (hv e p) (sv e p) fun q x => by
      --> q : Equiv.Perm (Fin 16);  x : Cf  ⊢ v e (x ∘ ⇑q) = v e x
      have : S (x ∘ q)=S x := Equiv.sum_comp (Equiv.mulLeft q) fun p => w p x^2
      simp only [v,this]
    --> a : E * ∫ (x : Cf), v e x ^ 2 ≤ particles.energy (v e)
    refine (sub_nonneg.2 a).trans (((Eh (hv e p) (sv e p)).sub ((HI.mk (i2 (hv e p).continuous (sv e p)) rfl).mul E)).le ((HI.mk iK rfl).add ⟨iv e p,rfl⟩) (.of_forall fun x => ?_))
    --> x : Cf  ⊢ KK (v e) x + VV x * v e x ^ 2 - E * v e x ^ 2 ≤ K x + (fun x => VV x - E) x * v e x ^ 2
    suffices KK (v e) x≤K x by linarith
    have q : 0<S x+e^2 := by have := S0 x; /-> this : 0 ≤ S x -/ positivity
    have d : HasFDerivAt (v e) _ x := (((HasFDerivAt.fun_sum (u:=univ) fun p _ => (smd (hw p) x).pow 2).add_const (e^2)).sqrt q.ne').sub_const e
    --> d : HasFDerivAt (v e) ((1 / (2 * √(∑ i, w i x ^ 2 + e ^ 2))) • ∑ i, (2 • w i x ^ (2 - 1)) • fderiv ℝ (w i) x) x
    simp only [K,KK]; rw [sum_comm (s:=(univ : Finset (Equiv.Perm (Fin 16))))]
    --> ⊢ ∑ i, ∑ k, (fderiv ℝ (v e) x) (ev i k) ^ 2 / 2 ≤ ∑ y, ∑ x_1, ∑ k, (fderiv ℝ (w x_1) x) (ev y k) ^ 2 / 2
    refine sum_le_sum fun i _ => ?_
    --> i : Fin 16;  x✝ : i ∈ univ
    --> ⊢ ∑ k, (fderiv ℝ (v e) x) (ev i k) ^ 2 / 2 ≤ ∑ x_1, ∑ k, (fderiv ℝ (w x_1) x) (ev i k) ^ 2 / 2
    rw [sum_comm]; refine sum_le_sum fun k _ => ?_
    --> k : Fin 3;  x✝ : k ∈ univ
    --> ⊢ (fderiv ℝ (v e) x) (ev i k) ^ 2 / 2 ≤ ∑ x_1, (fderiv ℝ (w x_1) x) (ev i k) ^ 2 / 2
    have f : fderiv ℝ (v e) x (ev i k)=(∑ p, w p x*fderiv ℝ (w p) x (ev i k))/√(S x+e^2) := by
      rw [d.fderiv]; simp [S,mul_assoc,← mul_sum]; /-> ⊢ (√(∑ i, w i x ^ 2 + e ^ 2))⁻¹ * ∑ i_1, w i_1 x * (fderiv ℝ (w i_1) x) (ev i k) = … / √(∑ p, w p x ^ 2 + e ^ 2) -/ ring
    rw [← sum_div,f,div_pow,sq_sqrt q.le]
    --> ⊢ (∑ p, w p x * (fderiv ℝ (w p) x) (ev i k)) ^ 2 / (S x + e ^ 2) / 2 ≤ (∑ i_1, (fderiv ℝ (w i_1) x) (ev i k) ^ 2) / 2
    refine div_le_div_of_nonneg_right ((div_le_iff₀' q).2 ((sum_mul_sq_le_sq_mul_sq _ _ _).trans ?_)) two_pos.le
    --> ⊢ (∑ i, w i x ^ 2) * ∑ i_1, (fderiv ℝ (w i_1) x) (ev i k) ^ 2 ≤ (S x + e ^ 2) * ∑ i_1, (fderiv ℝ (w i_1) x) (ev i k) ^ 2
    exact mul_le_mul_of_nonneg_right (le_add_of_nonneg_right (sq_nonneg e)) (by positivity)
  have L : Tendsto (fun e => ∫ x, (VV x-E)*v e x^2) (𝓝[>] 0) (𝓝 (∫ x, (VV x-E)*S x)) := by
    refine tendsto_integral_filter_of_dominated_convergence _ (eventually_nhdsWithin_of_forall fun e p => (iv e p).1) (eventually_nhdsWithin_of_forall fun e (p : 0<e) => .of_forall fun x => ?_) iS.norm (.of_forall fun x => ?_)
    --> e : ℝ;  p : 0 < e;  x : Cf  ⊢ ‖(VV x - E) * v e x ^ 2‖ ≤ ‖(fun x => VV x - E) x * S x‖
    · rw [norm_mul,norm_mul,norm_of_nonneg (S0 x),norm_of_nonneg (sq_nonneg _)]
      --> ⊢ ‖VV x - E‖ * v e x ^ 2 ≤ ‖(fun x => VV x - E) x‖ * S x
      refine mul_le_mul_of_nonneg_left ?_ (norm_nonneg _)
      --> ⊢ v e x ^ 2 ≤ S x
      have a : e≤√(S x+e^2) := le_sqrt_of_sq_le (by linarith [S0 x])
      simp only [v]; /-> ⊢ (√(S x + e ^ 2) - e) ^ 2 ≤ S x -/ nlinarith only [a,p,sq_sqrt (add_nonneg (S0 x) (sq_nonneg e))]
    --> x : Cf  ⊢ Tendsto (fun n => (VV x - E) * v n x ^ 2) (𝓝[>] 0) (𝓝 ((VV x - E) * S x))
    · exact (Continuous.tendsto' (by simp only [v]; fun_prop) 0 _ (by simp [v,S0 x])).mono_left nhdsWithin_le_nhds
  have Q := (ge_of_tendsto (L.const_add _) (eventually_nhdsWithin_of_forall P)).trans (((HI.mk iK rfl).add ⟨iS,rfl⟩).le T (.of_forall fun x => by
    --> x : Cf
    --> ⊢ K x + (fun x => VV x - E) x * S x ≤ ∑ i, (KK u (x ∘ ⇑i) + VV (x ∘ ⇑i) * u (x ∘ ⇑i) ^ 2 - E * u (x ∘ ⇑i) ^ 2)
    simp only [K,S,w,Ks h,Vs,sum_sub_distrib,sum_add_distrib,← mul_sum]; /-> ⊢ ∑ x_1, KK u (x ∘ ⇑x_1) + (VV x - E) * ∑ x_1, u (x ∘ ⇑x_1) ^ 2 ≤ ∑ x_1, KK u (x ∘ ⇑x_1) + VV x * ∑ x_1, u (x ∘ ⇑x_1) ^ 2 - E * ∑ x_1, u (x ∘ ⇑x_1) ^ 2 -/ linarith))
  --> Q : 0 ≤ ∑ i, (particles.energy u - E * ∫ (x : Cf), u x ^ 2)
  by_contra! n
  --> n : particles.energy u < E * ∫ (x : Cf), u x ^ 2  ⊢ False
  exact Q.not_gt (sum_neg (fun _ _ => sub_neg.2 n) univ_nonempty)
lemma up3 {u k v} (h : Sm u) (N : HI volume (fun x => u x^2) 1) (K : HI volume (KK u) k) (V : HI volume (fun x => VV x*u x^2) v) : E≤k+v := by
  let b : ContDiffBump (0:Cf) := ⟨1,2,one_pos,one_lt_two⟩
  have hb : Sm b := b.contDiff
  obtain ⟨C,hC⟩ := (hb.continuous_fderiv (by simp)).bounded_above_of_compact_support (b.hasCompactSupport.fderiv ℝ)
  --> C : ℝ;  hC : ∀ (x : Cf), ‖fderiv ℝ (↑b) x‖ ≤ C
  let w (e : ℝ) (x : Cf) := b (e•x)*u x
  have hw (e) : Sm (w e) := (hb.comp (contDiff_const_smul e)).mul h
  have sw (e) (p : 0<e) : HasCompactSupport (w e) := (b.hasCompactSupport.comp_smul p.ne').mul_right
  have d (e x y) : fderiv ℝ (w e) x y=b (e•x)*fderiv ℝ u x y+u x*(e*fderiv ℝ b (e•x) y) := by
    have : HasFDerivAt (w e) _ x := ((smd hb _).comp x ((hasFDerivAt_id x).const_smul e)).mul (smd h x)
    --> this : HasFDerivAt (w e) ((↑b ∘ (e • id)) x • fderiv ℝ u x + u x • fderiv ℝ (↑b) ((e • id) x) ∘SL (e • ContinuousLinearMap.id ℝ Cf)) x
    rw [this.fderiv]; /-> ⊢ ((↑b ∘ (e • id)) x • fderiv ℝ u x + u x • fderiv ℝ (↑b) ((e • id) x) ∘SL (e • ContinuousLinearMap.id ℝ Cf)) y = … -/ simp
  have W := V.sub (N.mul E)
  --> W : HI volume (fun x => VV x * u x ^ 2 - E * u x ^ 2) (v - E * 1)
  have I (e p) := (Eh (hw e) (sw e p)).sub ((HI.mk (i2 (hw e).continuous (sw e p)) rfl).mul E)
  --> I : ∀ (e : ℝ), 0 < e → HI volume (fun x => KK (w e) x + VV x * w e x ^ 2 - E * w e x ^ 2) (particles.energy (w e) - E * ∫ (x : Cf), w e x ^ 2)
  have o : ∀ᶠ e : ℝ in 𝓝[>] 0, 0<e ∧ e<1 := Ioo_mem_nhdsGT one_pos
  have L : Tendsto (fun e => ∫ x, KK (w e) x+VV x*w e x^2-E*w e x^2) (𝓝[>] 0) (𝓝 (k+(v-E*1))) := by
    rw [← (K.add W).e]
    --> ⊢ Tendsto … (𝓝[>] 0) (𝓝 (∫ (x : Cf), KK u x + (VV x * u x ^ 2 - E * u x ^ 2)))
    refine tendsto_integral_filter_of_dominated_convergence (fun x => 2*KK u x+(∑ i, ∑ k, (C*‖ev i k‖)^2)*u x^2+‖VV x*u x^2-E*u x^2‖) (o.mono fun e p => (I e p.1).i.1) (o.mono fun e p => .of_forall fun x => ?_) (((K.mul 2).add (N.mul _)).i.add W.i.norm) (.of_forall fun x => ?_)
    --> e : ℝ;  p : 0 < e ∧ e < 1;  x : Cf
    --> ⊢ ‖…‖ ≤ 2 * KK u x + (∑ i, ∑ k, (C * ‖ev i k‖) ^ 2) * u x ^ 2 + ‖VV x * u x ^ 2 - E * u x ^ 2‖
    · have b1 : b (e•x)^2≤1 := pow_le_one₀ b.nonneg b.le_one
      rw [add_sub_assoc]; refine norm_add_le_of_le ?_ ?_
      --> ⊢ ‖KK (w e) x‖ ≤ 2 * KK u x + (∑ i, ∑ k, (C * ‖ev i k‖) ^ 2) * u x ^ 2
      · rw [norm_of_nonneg (by unfold KK; /-> ⊢ 0 ≤ ∑ i, ∑ k, (fderiv ℝ (w e) x) (ev i k) ^ 2 / 2 -/ positivity)]
        --> ⊢ KK (w e) x ≤ 2 * KK u x + (∑ i, ∑ k, (C * ‖ev i k‖) ^ 2) * u x ^ 2
        simp only [KK,mul_sum,sum_mul,← sum_add_distrib,d]
        --> ⊢ ∑ x_1, ∑ x_2, (↑b (e • x) * (fderiv ℝ u x) (ev x_1 x_2) + u x * (e * (fderiv ℝ (↑b) (e • x)) (ev x_1 x_2))) ^ 2 / 2 ≤ ∑ x_1, ∑ x_2, (2 * ((fderiv ℝ u x) (ev x_1 x_2) ^ 2 / 2) + (C * ‖ev x_1 x_2‖) ^ 2 * u x ^ 2)
        refine sum_le_sum fun i _ => sum_le_sum fun k _ => ?_
        --> K : HI volume (KK u) k✝;  i : Fin 16;  x✝¹ : i ∈ univ;  k : Fin 3;  x✝ : k ∈ univ
        --> ⊢ (↑b (e • x) * (fderiv ℝ u x) (ev i k) + u x * (e * (fderiv ℝ (↑b) (e • x)) (ev i k))) ^ 2 / 2 ≤ 2 * ((fderiv ℝ u x) (ev i k) ^ 2 / 2) + (C * ‖ev i k‖) ^ 2 * u x ^ 2
        generalize ev i k=y
        --> y : Cf
        --> ⊢ (↑b (e • x) * (fderiv ℝ u x) y + u x * (e * (fderiv ℝ (↑b) (e • x)) y)) ^ 2 / 2 ≤ 2 * ((fderiv ℝ u x) y ^ 2 / 2) + (C * ‖y‖) ^ 2 * u x ^ 2
        have a : |e*fderiv ℝ b (e•x) y|≤C*‖y‖ := by
          rw [abs_mul,abs_of_pos p.1]; /-> ⊢ e * |(fderiv ℝ (↑b) (e • x)) y| ≤ C * ‖y‖ -/ exact (mul_le_of_le_one_left (abs_nonneg _) p.2.le).trans ((fderiv ℝ b (e•x)).le_of_opNorm_le (hC _) y)
        linarith [mul_le_mul_of_nonneg_right (sq_le_sq' (abs_le.1 a).1 (abs_le.1 a).2) (sq_nonneg (u x)),mul_le_mul_of_nonneg_right b1 (sq_nonneg (fderiv ℝ u x y)),sq_nonneg (b (e•x)*fderiv ℝ u x y-u x*(e*fderiv ℝ b (e•x) y))]
      --> ⊢ ‖VV x * w e x ^ 2 - E * w e x ^ 2‖ ≤ ‖VV x * u x ^ 2 - E * u x ^ 2‖
      · rw [show VV x*w e x^2-E*w e x^2=b (e•x)^2*(VV x*u x^2-E*u x^2) by simp only [w]; ring,norm_mul,norm_of_nonneg (sq_nonneg _)]
        --> ⊢ ↑b (e • x) ^ 2 * ‖VV x * u x ^ 2 - E * u x ^ 2‖ ≤ ‖VV x * u x ^ 2 - E * u x ^ 2‖
        exact mul_le_of_le_one_left (norm_nonneg _) b1
    --> x : Cf
    --> ⊢ Tendsto (fun n => KK (w n) x + VV x * w n x ^ 2 - E * w n x ^ 2) (𝓝[>] 0) (𝓝 (KK u x + (VV x * u x ^ 2 - E * u x ^ 2)))
    · have b0 : b 0=1 := b.one_of_mem_closedBall (by simp [b])
      simp only [KK,d]; simp only [w]
      --> ⊢ Tendsto (fun n => ∑ x_1, ∑ x_2, (↑b (n • x) * (fderiv ℝ u x) (ev x_1 x_2) + u x * (n * (fderiv ℝ (↑b) (n • x)) (ev x_1 x_2))) ^ 2 / 2 + VV x * (↑b (n • x) * u x) ^ 2 - E * (↑b (n • x) * u x) ^ 2) (𝓝[>] 0) (𝓝 (∑ i, ∑ k, (fderiv ℝ u x) (ev i k) ^ 2 / 2 + (VV x * u x ^ 2 - E * u x ^ 2)))
      have c1 := hb.continuous
      --> c1 : Continuous ↑b
      have c2 := hb.continuous_fderiv (by simp)
      --> c2 : Continuous (fderiv ℝ ↑b)
      generalize fderiv ℝ b = D at c2
      --> D : Cf → Cf →L[ℝ] ℝ;  c2 : Continuous D
      --> ⊢ Tendsto (fun n => ∑ x_1, ∑ x_2, (… + u x * (n * (D (n • x)) (ev x_1 x_2))) ^ 2 / 2 + VV x * (↑b (n • x) * u x) ^ 2 - E * (↑b (n • x) * u x) ^ 2) (𝓝[>] 0) …
      exact (Continuous.tendsto' (by fun_prop) 0 _ (by simp [b0,add_sub_assoc])).mono_left nhdsWithin_le_nhds
  have : 0≤k+(v-E*1) := ge_of_tendsto L (o.mono fun e p => by rw [(I e p.1).e]; /-> e : ℝ;  p : 0 < e ∧ e < 1  ⊢ 0 ≤ particles.energy (w e) - E * ∫ (x : Cf), w e x ^ 2 -/ exact sub_nonneg.2 (up2 H (hw e) (sw e p.1)))
  linarith
end
end
noncomputable section
open MeasureTheory Real Filter Topology Numerics Finset
def Gp (a : ℝ) (A : Space) (k : Fin 3) (x : Space) := -2*(x k-A k)/a*G a ‖x-A‖
lemma Gd (a A k x) : HasLineDerivAt ℝ (fun x => G a ‖x-A‖) (Gp a A k x) x (EuclideanSpace.single k 1) := by
  have e (t : ℝ) : ‖x+t•EuclideanSpace.single k 1-A‖^2=‖x-A‖^2+t*(2*(x k-A k)+t) := by
    simp only [n2,nm]; fin_cases k <;> simp <;> ring
  simp only [HasLineDerivAt,Gp,G,e]
  --> ⊢ HasDerivAt (fun t => rexp (-(‖x - A‖ ^ 2 + t * (2 * (x.ofLp k - A.ofLp k) + t)) / a) / √(π * a) ^ 3) (-2 * (x.ofLp k - A.ofLp k) / a * (rexp (-‖x - A‖ ^ 2 / a) / √(π * a) ^ 3)) 0
  have I := hasDerivAt_id' (0:ℝ)
  --> I : HasDerivAt (fun x => x) 1 0
  exact ((((I.fun_mul (I.const_add _)).const_add _).fun_neg.div_const a).exp.div_const _).congr_deriv (by simp only [zero_mul,add_zero]; /-> ⊢ rexp (-‖x - A‖ ^ 2 / a) * (-(1 * (2 * (x.ofLp k - A.ofLp k))) / a) / √(π * a) ^ 3 = -2 * (x.ofLp k - A.ofLp k) / a * … -/ ring)
lemma Gm {a} (h : 0<a) (A : Space) (k) (p q : ℝ) : HI volume (fun x : Space => (x k-p)*(x k-q)*G a ‖x-A‖) (a/2+(A k-p)*(A k-q)) := by
  have I := Gi h A
  --> I : HI volume (fun x => G a ‖x - A‖) 1
  have I2 : Integrable fun x : Space => (x k-A k)^2*G a ‖x-A‖ := by
    refine ((Gi (a:=2*a) (by positivity) A).i.const_mul (2*a*√(π*(2*a))^3/√(π*a)^3)).mono' (Continuous.aestronglyMeasurable (by unfold G; fun_prop)) (.of_forall fun x => ?_)
    --> x : Space
    --> ⊢ ‖(x.ofLp k - A.ofLp k) ^ 2 * G a ‖x - A‖‖ ≤ 2 * a * √(π * (2 * a)) ^ 3 / √(π * a) ^ 3 * G (2 * a) ‖x - A‖
    rw [norm_of_nonneg (mul_nonneg (sq_nonneg _) (G0 _ _))]
    --> ⊢ (x.ofLp k - A.ofLp k) ^ 2 * G a ‖x - A‖ ≤ 2 * a * √(π * (2 * a)) ^ 3 / √(π * a) ^ 3 * G (2 * a) ‖x - A‖
    have b : |x k-A k|≤‖x-A‖ := PiLp.norm_apply_le (x-A) k
    have c : ‖x-A‖^2≤2*a*exp (‖x-A‖^2/(2*a)) := (div_le_iff₀' (by positivity)).1 (by linarith [add_one_le_exp (‖x-A‖^2/(2*a))])
    refine (mul_le_mul_of_nonneg_right ((sq_le_sq' (abs_le.1 b).1 (abs_le.1 b).2).trans c) (G0 _ _)).trans_eq ?_
    --> ⊢ 2 * a * rexp (‖x - A‖ ^ 2 / (2 * a)) * G a ‖x - A‖ = …
    unfold G
    --> ⊢ … * (rexp (-‖x - A‖ ^ 2 / a) / √(π * a) ^ 3) = … * (rexp (-‖x - A‖ ^ 2 / (2 * a)) / √(π * (2 * a)) ^ 3)
    rw [show -‖x-A‖^2/(2*a)=‖x-A‖^2/(2*a)+ -‖x-A‖^2/a by ring,exp_add]; /-> ⊢ … = … * (rexp (‖x - A‖ ^ 2 / (2 * a)) * rexp (-‖x - A‖ ^ 2 / a) / √(π * (2 * a)) ^ 3) -/ field_simp
  have I1 : Integrable fun x : Space => (x k-A k)*G a ‖x-A‖ := by
    refine (I.i.add I2).mono' (Continuous.aestronglyMeasurable (by unfold G; fun_prop)) (.of_forall fun x => ?_)
    --> x : Space
    --> ⊢ ‖(x.ofLp k - A.ofLp k) * G a ‖x - A‖‖ ≤ ((fun x => G a ‖x - A‖) + fun x => (x.ofLp k - A.ofLp k) ^ 2 * G a ‖x - A‖) x
    rw [norm_mul,norm_of_nonneg (G0 _ _),norm_eq_abs,Pi.add_apply]
    --> ⊢ |x.ofLp k - A.ofLp k| * G a ‖x - A‖ ≤ G a ‖x - A‖ + (x.ofLp k - A.ofLp k) ^ 2 * G a ‖x - A‖
    have : |x k-A k|≤1+(x k-A k)^2 := by nlinarith [sq_abs (x k-A k),sq_nonneg (|x k-A k|-1)]
    nlinarith [G0 a ‖x-A‖]
  have j1 : Integrable (Gp a A k) := (I1.const_mul (-2/a)).congr (.of_forall fun x => by simp only [Gp]; /-> x : Space  ⊢ -2 / a * ((x.ofLp k - A.ofLp k) * G a ‖x - A‖) = -2 * (x.ofLp k - A.ofLp k) / a * G a ‖x - A‖ -/ ring)
  have j2 : Integrable fun x : Space => (x k-A k)*Gp a A k x := (I2.const_mul (-2/a)).congr (.of_forall fun x => by simp only [Gp]; /-> x : Space  ⊢ -2 / a * ((x.ofLp k - A.ofLp k) ^ 2 * G a ‖x - A‖) = (x.ofLp k - A.ofLp k) * (-2 * (x.ofLp k - A.ofLp k) / a * G a ‖x - A‖) -/ ring)
  have e1 := integral_bilinear_hasLineDerivAt_right_eq_neg_left_of_integrable (μ:=volume) (B:=ContinuousLinearMap.mul ℝ ℝ) (f:=fun _ => 1) (f':=fun _ => 0) (by simp) (by simpa using j1) (by simpa using I.i) (fun x _ => hasDerivAt_const (0:ℝ) (1:ℝ)) (fun x _ => Gd a A k x)
  --> e1 : ∫ (x : Space), ((ContinuousLinearMap.mul ℝ ℝ) 1) (Gp a A k x) = -∫ (x : Space), ((ContinuousLinearMap.mul ℝ ℝ) 0) (G a ‖x - A‖)
  have e2 := integral_bilinear_hasLineDerivAt_right_eq_neg_left_of_integrable (μ:=volume) (B:=ContinuousLinearMap.mul ℝ ℝ) (f:=fun x : Space => x k-A k) (f':=fun _ => 1) (by simpa using I.i) j2 I1 (fun x _ => by simp [HasLineDerivAt]; exact (hasDerivAt_id' (0:ℝ)).const_add _) (fun x _ => Gd a A k x)
  --> e2 : ∫ (x : Space), ((ContinuousLinearMap.mul ℝ ℝ) (x.ofLp k - A.ofLp k)) (Gp a A k x) = -∫ (x : Space), ((ContinuousLinearMap.mul ℝ ℝ) 1) (G a ‖x - A‖)
  simp only [ContinuousLinearMap.mul_apply',one_mul,zero_mul,integral_zero,I.e] at e1 e2
  --> e1 : ∫ (x : Space), Gp a A k x = -0;  e2 : ∫ (x : Space), (x.ofLp k - A.ofLp k) * Gp a A k x = -1
  exact ((((HI.mk j2 e2).add ((HI.mk j1 e1).mul (2*A k-p-q))).mul (-a/2)).add (I.mul ((A k-p)*(A k-q)))).cg (fun x => by unfold Gp; field_simp; ring) (by ring)
lemma Gk {a b} (h : 0<a) (l : 0<b) (A B) : HI volume (fun x => ∑ k, Gp a A k x*Gp b B k x/2) (G (a+b) ‖A-B‖*(3/(a+b)-2*‖A-B‖^2/(a+b)^2)) := by
  refine (HI.sum univ fun k _ => (Gm (a:=a*b/(a+b)) (by positivity) (ctr a b A B) k (A k) (B k)).mul (2/a/b*G (a+b) ‖A-B‖)).cg (fun x => sum_congr rfl fun k _ => ?_) ?_
  --> x : Space;  k : Fin 3;  x✝ : k ∈ univ
  --> ⊢ 2 / a / b * G (a + b) ‖A - B‖ * ((x.ofLp k - A.ofLp k) * (x.ofLp k - B.ofLp k) * G (a * b / (a + b)) ‖x - ctr a b A B‖) = Gp a A k x * Gp b B k x / 2
  · unfold Gp; /-> ⊢ … = -2 * (x.ofLp k - A.ofLp k) / a * G a ‖x - A‖ * (-2 * (x.ofLp k - B.ofLp k) / b * G b ‖x - B‖) / 2 -/ linear_combination (-2/a/b*(x k-A k)*(x k-B k))*GG h l A B x
  --> ⊢ ∑ i, 2 / a / b * G (a + b) ‖A - B‖ * (a * b / (a + b) / 2 + ((ctr a b A B).ofLp i - A.ofLp i) * ((ctr a b A B).ofLp i - B.ofLp i)) = G (a + b) ‖A - B‖ * …
  · simp only [Fin.sum_univ_three,n2,nm,ctr,PiLp.sub_apply]; field_simp; ring
def CC (a : ℕ) : Space := !₂[gC a 0,gC a 1,gC a 2]
def PP (a b : ℕ) := ctr (ga a) (ga b) (CC a) (CC b)
def ph (i : ℕ) (x : Space) := ∑ a ∈ range 64, co i a*G (ga a) ‖x-CC a‖
def pd (i : ℕ) (k : Fin 3) (x : Space) := ∑ a ∈ range 64, co i a*Gp (ga a) (CC a) k x
lemma dde (a b) : dd a b=‖CC a-CC b‖^2 := by rw [n2]; /-> ⊢ dd a b = nm ((CC a - CC b).ofLp 0) ((CC a - CC b).ofLp 1) ((CC a - CC b).ofLp 2) -/ rfl
lemma ove (a b) : ov a b=G (ga a+ga b) ‖CC a-CC b‖ := by rw [ov,dde,G]
def Ps (x : Cf) := ∏ i : Fin 16, ph i (x i)
lemma Pss : Sm Ps := by
  refine contDiff_prod fun i _ => ContDiff.sum fun a _ => contDiff_const.mul ?_
  --> i : Fin 16;  x✝¹ : i ∈ univ;  a : ℕ;  x✝ : a ∈ range 64
  --> ⊢ ContDiff ℝ ↑⊤ fun x => G (ga a) ‖x i - CC a‖
  exact ((((contDiff_apply ℝ Space i).sub contDiff_const).norm_sq ℝ).neg.div_const _).exp.div_const _
lemma Psd (x i k) : fderiv ℝ Ps x (ev i k)=pd i k (x i)*∏ j ∈ univ.erase i, ph j (x j) := by
  refine ((smd Pss x).hasLineDerivAt _).unique ?_
  --> ⊢ HasLineDerivAt ℝ Ps (pd (↑i) k (x i) * ∏ j ∈ univ.erase i, ph (↑j) (x j)) x (ev i k)
  have e (t : ℝ) : Ps (x+t•ev i k)=ph i (x i+t•EuclideanSpace.single k 1)*∏ j ∈ univ.erase i, ph j (x j) := by
    rw [Ps,← mul_prod_erase _ _ (mem_univ i)]
    --> ⊢ ph (↑i) ((x + t • ev i k) i) * ∏ x_1 ∈ univ.erase i, ph (↑x_1) ((x + t • ev i k) x_1) = …
    exact congrArg₂ _ (by simp [ev]) (prod_congr rfl fun j m => by simp [ev,ne_of_mem_erase m])
  simp only [HasLineDerivAt,e]
  --> ⊢ HasDerivAt (fun t => ph (↑i) (x i + t • EuclideanSpace.single k 1) * ∏ j ∈ univ.erase i, ph (↑j) (x j)) … 0
  exact (HasDerivAt.fun_sum fun a _ => HasDerivAt.const_mul (co i a) (Gd (ga a) (CC a) k (x i))).mul_const _
section
variable (F : Facts)
include F
lemma gp {a} (h : a ∈ range 64) : 0<ga a := F.1 a (mem_range.1 h)
lemma pwp {a b} (h : a ∈ range 64) (k : b ∈ range 64) : 0<pw a b := by
  have := gp F h; have := gp F k; unfold pw; /-> this✝ : 0 < ga a;  this : 0 < ga b  ⊢ 0 < ga a * ga b / (ga a + ga b) -/ positivity
lemma ph2 (i x) : ph i x^2=∑ a ∈ range 64, ∑ b ∈ range 64, de i a b*G (pw a b) ‖x-PP a b‖ := by
  rw [sq,ph,sum_mul_sum]; refine sum_congr rfl fun a h => sum_congr rfl fun b k => ?_
  --> a : ℕ;  h : a ∈ range 64;  b : ℕ;  k : b ∈ range 64
  --> ⊢ co i a * G (ga a) ‖x - CC a‖ * (co i b * G (ga b) ‖x - CC b‖) = de i a b * G (pw a b) ‖x - PP a b‖
  rw [de,ove,pw,PP]; /-> ⊢ … = co i a * co i b * G (ga a + ga b) ‖CC a - CC b‖ * G (ga a * ga b / (ga a + ga b)) ‖x - ctr (ga a) (ga b) (CC a) (CC b)‖ -/ linear_combination co i a*co i b*GG (gp F h) (gp F k) (CC a) (CC b) x
lemma phn (i : Fin 16) : HI volume (fun x => ph i x^2) 1 := by
  refine (HI.sum _ fun a h => HI.sum _ fun b k => (Gi (pwp F h k) (PP a b)).mul (de i a b)).cg (fun x => (ph2 F i x).symm) ?_
  --> ⊢ ∑ i_1 ∈ range 64, ∑ i_2 ∈ range 64, de (↑i) i_1 i_2 * 1 = 1
  have p := F.2.2.2.2.1 i i.2
  --> p : 0 < nn ↑i
  simp only [de,co,div_mul_div_comm,mul_self_sqrt p.le,mul_one]
  --> ⊢ ∑ x ∈ range 64, ∑ x_1 ∈ range 64, gc (↑i) x * gc (↑i) x_1 / nn ↑i * ov x x_1 = 1
  simp only [div_mul_eq_mul_div,← sum_div]; /-> ⊢ (∑ i_1 ∈ range 64, ∑ i_2 ∈ range 64, gc (↑i) i_1 * gc (↑i) i_2 * ov i_1 i_2) / nn ↑i = 1 -/ exact div_self p.ne'
lemma phe (i c) : HI volume (fun x => ph i x^2*(1/‖x-RR c‖)) (en i c) := by
  simp only [ph2 F,sum_mul]
  --> ⊢ HI volume (fun x => ∑ x_1 ∈ range 64, ∑ i_1 ∈ range 64, de i x_1 i_1 * G (pw x_1 i_1) ‖x - PP x_1 i_1‖ * (1 / ‖x - RR c‖)) (en i c)
  exact HI.sum _ fun a h => HI.sum _ fun b k => ((pot (pwp F h k) (PP a b) (RR c)).mul (de i a b)).cg (fun x => by ring) (by rw [← JJe (pwp F h k),n2]; /-> a : ℕ;  h : a ∈ range 64;  b : ℕ;  k : b ∈ range 64  ⊢ de i a b * JJ (pw a b) (nm ((PP a b - RR c).ofLp 0) ((PP a b - RR c).ofLp 1) ((PP a b - RR c).ofLp 2)) = de i a b * JJ (pw a b) (nm (pc a b 0 - R0 c) (pc a b 1 - R1 c) (pc a b 2 - R2 c)) -/ rfl)
lemma phee (i j) : HI (volume.prod volume) (fun z : Space × Space => ph i z.1^2*ph j z.2^2*(1/‖z.1-z.2‖)) (ee i j) := by
  simp only [ph2 F i,sum_mul,mul_assoc]
  --> ⊢ HI (volume.prod volume) (fun z => ∑ x ∈ range 64, ∑ x_1 ∈ range 64, de i x x_1 * (G (pw x x_1) ‖z.1 - PP x x_1‖ * (ph j z.2 ^ 2 * (1 / ‖z.1 - z.2‖)))) (ee i j)
  refine HI.sum _ fun a h => HI.sum _ fun b k => HI.mul ?_ _
  --> a : ℕ;  h : a ∈ range 64;  b : ℕ;  k : b ∈ range 64
  --> ⊢ HI (volume.prod volume) (fun z => G (pw a b) ‖z.1 - PP a b‖ * (ph j z.2 ^ 2 * (1 / ‖z.1 - z.2‖))) (∑ c ∈ range 64, ∑ d ∈ range 64, de j c d * eri a b c d)
  simp only [ph2 F,sum_mul,mul_sum]
  --> ⊢ HI (volume.prod volume) (fun z => ∑ x ∈ range 64, ∑ i ∈ range 64, G (pw a b) ‖z.1 - PP a b‖ * (de j x i * G (pw x i) ‖z.2 - PP x i‖ * (1 / ‖z.1 - z.2‖))) …
  exact HI.sum _ fun c l => HI.sum _ fun d m => ((pot3 (pwp F h k) (pwp F l m) (PP a b) (PP c d)).mul (de j c d)).cg (fun x => by ring) (by rw [← JJe (add_pos (pwp F h k) (pwp F l m)),n2]; /-> c : ℕ;  l : c ∈ range 64;  d : ℕ;  m : d ∈ range 64  ⊢ de j c d * JJ (pw a b + pw c d) (nm ((PP a b - PP c d).ofLp 0) ((PP a b - PP c d).ofLp 1) ((PP a b - PP c d).ofLp 2)) = de j c d * eri a b c d -/ rfl)
lemma phk (i) : HI volume (fun x => ∑ k, pd i k x^2/2) (ek i) := by
  refine (HI.sum _ fun a h => HI.sum _ fun b k => (Gk (gp F h) (gp F k) (CC a) (CC b)).mul (co i a*co i b)).cg (fun x => ?_) (by simp only [ek,de,ove,dde,mul_assoc])
  --> x : Space
  --> ⊢ ∑ i_1 ∈ range 64, ∑ i_2 ∈ range 64, co i i_1 * co i i_2 * ∑ k, Gp (ga i_1) (CC i_1) k x * Gp (ga i_2) (CC i_2) k x / 2 = ∑ k, pd i k x ^ 2 / 2
  simp only [Fin.sum_univ_three,pd,sq,sum_mul_sum,sum_div,← sum_add_distrib]
  exact sum_congr rfl fun _ _ => sum_congr rfl fun _ _ => by ring
lemma one (i : Fin 16) {f : Space → ℝ} {a} (h : HI volume f a) : HI volume (fun x : Cf => f (x i)*∏ j ∈ univ.erase i, ph j (x j)^2) a := by
  let g (j : Fin 16) (x) := if j=i then f x else ph j x^2
  have k (j) : HI volume (g j) (if j=i then a else 1) := by
    by_cases e : j=i <;> simp only [g,e,if_true,if_false]; /-> e : j = i  ⊢ HI volume (fun x => f x) a -/ exacts [h,phn F j]
  have t : HI volume (fun x : Cf => ∏ j, g j (x j)) a := ⟨Integrable.fintype_prod fun j => (k j).i,by rw [volume_pi,integral_fintype_prod_eq_prod]; /-> ⊢ ∏ i, ∫ (x : Space), g i x = a -/ simp [(k _).e]⟩
  refine t.cg (fun x => ?_) rfl
  --> x : Cf  ⊢ ∏ j, g j (x j) = f (x i) * ∏ j ∈ univ.erase i, ph (↑j) (x j) ^ 2
  rw [← mul_prod_erase _ _ (mem_univ i)]
  --> ⊢ g i (x i) * ∏ x_1 ∈ univ.erase i, g x_1 (x x_1) = f (x i) * ∏ j ∈ univ.erase i, ph (↑j) (x j) ^ 2
  exact congrArg₂ _ (if_pos rfl) (prod_congr rfl fun j m => if_neg (ne_of_mem_erase m))
lemma PsN : HI volume (fun x => Ps x^2) 1 :=
  (one F 0 (phn F 0)).cg (fun x => by rw [Ps,← prod_pow,← mul_prod_erase _ _ (mem_univ 0)]) rfl
lemma PsK : HI volume (KK Ps) (∑ i ∈ range 16, ek i) := by
  rw [sum_range]
  --> ⊢ HI volume (KK Ps) (∑ i, ek ↑i)
  exact HI.sum _ fun i _ => (one F i (phk F i)).cg (fun x => by simp only [Psd,Fin.sum_univ_three,prod_pow]; ring) rfl
lemma PsV : HI volume (fun x => VV x*Ps x^2) (∑ i ∈ range 16, ((∑ j ∈ range 16, if j < i then ee i j else 0)-∑ c ∈ range 7, Z c*en i c)+nuc) := by
  have m := marg _ (fun _ _ => sq_nonneg _) (phn F)
  --> m : (∀ (i : Fin 16) (f : Space → ℝ) (a : ℝ), HI volume (fun x => ph (↑i) x ^ 2 * f x) a → HI volume (fun x => (∏ k, ph (↑k) (x k) ^ 2) * f (x i)) a) ∧ ∀ (i j : Fin 16), i ≠ j → ∀ (f : Space × Space → ℝ) (a : ℝ), HI (volume.prod volume) (fun z => ph (↑i) z.1 ^ 2 * ph (↑j) z.2 ^ 2 * f z) a → HI volume (fun x => (∏ k, ph (↑k) (x k) ^ 2) * f (x i, x j)) a
  simp only [VV,add_mul,sum_mul,sub_mul,mul_assoc,sum_range (n:=16),Fin.val_fin_lt,← sum_filter,filter_gt_eq_Iio]
  --> ⊢ HI volume (fun x => ∑ x_1, (∑ i < x_1, 1 / ‖x x_1 - x i‖ * Ps x ^ 2 - ∑ x_2 ∈ range 7, Z x_2 * (1 / ‖x x_1 - RR x_2‖ * Ps x ^ 2)) + nuc * Ps x ^ 2) (∑ x, (∑ x_1 < x, ee ↑x ↑x_1 - ∑ c ∈ range 7, Z c * en (↑x) c) + nuc)
  refine .add (.sum _ fun i _ => .sub ?_ (.sum _ fun c _ => .mul ?_ _)) (by simpa using (PsN F).mul nuc)
  --> i : Fin 16;  x✝ : i ∈ univ
  --> ⊢ HI volume (fun x => ∑ i_1 < i, 1 / ‖x i - x i_1‖ * Ps x ^ 2) (∑ x < i, ee ↑i ↑x)
  · refine (HI.sum (Iio i) fun j h => m.2 i j (mem_Iio.1 h).ne' _ _ (phee F i j)).cg (fun x => by simp only [Ps,prod_pow,mul_comm]) ?_
    --> ⊢ ∑ i_1 < i, ee ↑i ↑i_1 = ∑ x < i, ee ↑i ↑x
    rfl
  --> i : Fin 16;  x✝¹ : i ∈ univ;  c : ℕ;  x✝ : c ∈ range 7
  --> ⊢ HI volume (fun x => 1 / ‖x i - RR c‖ * Ps x ^ 2) (en (↑i) c)
  · simpa only [Ps,prod_pow,mul_comm] using m.1 i _ _ (phe F i c)
end
end
theorem main : Facts → Claim (-172.619) ∧ ¬Claim (-135.487) := by
  intro F
  --> F : Facts
  have L := lower F (locl F)
  --> L : ∀ (u : (Fin 16 → Space) → ℝ), particles.IsState u → 16 * Numerics.mu - Numerics.QQ / 2 + Numerics.nuc ≤ particles.energy u
  have U (E) (H) := up3 (E:=E) H Pss (PsN F) (PsK F) (PsV F)
  --> U : ∀ (E : ℝ), (∀ (u : (Fin 16 → Space) → ℝ), particles.IsState u → E ≤ particles.energy u) → E ≤ ∑ i ∈ Finset.range 16, Numerics.ek i + (∑ i ∈ Finset.range 16, ((∑ j ∈ Finset.range 16, if j < i then Numerics.ee i j else 0) - ∑ c ∈ Finset.range 7, Numerics.Z c * Numerics.en i c) + Numerics.nuc)
  have ⟨a,b,_⟩ := F.2.2.2.2.2
  --> a : ∑ i ∈ Finset.range 16, Numerics.ek i + (∑ i ∈ Finset.range 16, ((∑ j ∈ Finset.range 16, if j < i then Numerics.ee i j else 0) - ∑ c ∈ Finset.range 7, Numerics.Z c * Numerics.en i c) + Numerics.nuc) < -135.487
  --> b : -172.619 ≤ 16 * Numerics.mu - Numerics.QQ / 2 + Numerics.nuc
  --> right✝ : (∀ c < 7, 0 ≤ Numerics.A0 c) ∧ Numerics.mu ≤ ∑ c ∈ Finset.range 7, Numerics.far c - Numerics.se 55 ∧ (∀ c < 40, ∀ a < 40, ∀ b < 40, Numerics.tree 14 (↑a - 19.5) (↑b - 19.5) (↑c - 19.5) (1 / 2) = 0) ∧ True
  constructor
  --> ⊢ Claim (-172.619)
  · refine le_csInf ?_ ?_
    --> ⊢ (particles.energy '' {ψ | particles.IsState ψ}).Nonempty
    · by_contra n
      --> n : ¬(particles.energy '' {ψ | particles.IsState ψ}).Nonempty  ⊢ False
      have := U 0 fun u h => (n ⟨_,u,h,rfl⟩).elim
      --> this : 0 ≤ ∑ i ∈ Finset.range 16, Numerics.ek i + (∑ i ∈ Finset.range 16, ((∑ j ∈ Finset.range 16, if j < i then Numerics.ee i j else 0) - ∑ c ∈ Finset.range 7, Numerics.Z c * Numerics.en i c) + Numerics.nuc)
      linarith
    --> ⊢ ∀ b ∈ particles.energy '' {ψ | particles.IsState ψ}, -172.619 ≤ b
    · rintro _ ⟨u,h,rfl⟩; /-> u : (Fin 16 → Space) → ℝ;  h : u ∈ {ψ | particles.IsState ψ}  ⊢ -172.619 ≤ particles.energy u -/ exact b.trans (L u h)
  --> ⊢ ¬Claim (-135.487)
  · intro c
    --> c : Claim (-135.487)  ⊢ False
    exact a.not_ge (U _ fun u h => le_trans c (csInf_le ⟨_,by rintro _ ⟨u,h,rfl⟩; exact L u h⟩ ⟨u,h,rfl⟩))
```
